# The self-bound liquid of a Bose mixture: bounds proved in Lean

## Problem

I want a rigorous lower bound on the ground-state energy per atom of the quantum liquid that a mixture of two kinds of boson forms in one dimension. Like atoms repel and unlike atoms attract, and with ħ and the mass equal to 1 the Hamiltonian is H = −(1/2) Σᵢ ∂²/∂xᵢ² + 1.25 Σ δ(xᵢ − xⱼ) − Σ δ(xᵢ − xⱼ), where the first sum of δ functions is over the like pairs and the second over the unlike ones. The repulsion is the stronger, so in mean-field theory nothing binds, and the liquid is held together by quantum fluctuations alone. There are n atoms of each kind on the whole line, in the limit of large n, so they choose their own density. A gas of separate dimers would have −0.125 per atom. The known value, from my own diffusion Monte Carlo calculation, is -0.2545.

## Result

The exact value is between -0.2610355 and -0.2544271. The bounds differ by 2.5% of the size of the lower one.

## The claim in Lean 4

```lean
import Mathlib

open MeasureTheory

/-- The strength of the repulsion between like atoms, over that of the attraction between unlike ones. -/
noncomputable def repulsion : ℝ := 1.25

/-- `ψ` is a normalised state of `N` bosons. Those with even numbers are of one kind, and those with
odd numbers of the other. -/
def IsState (N : ℕ) (ψ : (Fin N → ℝ) → ℝ) : Prop :=
  ContDiff ℝ (⊤ : ℕ∞) ψ ∧ HasCompactSupport ψ ∧
    (∀ i j : Fin N, i.val % 2 = j.val % 2 → ∀ x, ψ (x ∘ Equiv.swap i j) = ψ x) ∧
    ∫ x, ψ x ^ 2 = 1

noncomputable def kinetic {N : ℕ} (ψ : (Fin N → ℝ) → ℝ) : ℝ :=
  1 / 2 * ∫ x, ∑ i, fderiv ℝ ψ x (Pi.single i 1) ^ 2

/-- The mean of δ(x i - x j), for `i ≠ j`. The integrand doesn't depend on `x i`, which runs over an
interval of length 1. -/
noncomputable def contact {N : ℕ} (ψ : (Fin N → ℝ) → ℝ) (i j : Fin N) : ℝ :=
  ∫ x in {x : Fin N → ℝ | x i ∈ Set.Icc 0 1}, ψ (Function.update x i (x j)) ^ 2

noncomputable def energy {N : ℕ} (ψ : (Fin N → ℝ) → ℝ) : ℝ :=
  kinetic ψ + ∑ i : Fin N, ∑ j ∈ Finset.Iio i,
    (if i.val % 2 = j.val % 2 then repulsion else -1) * contact ψ i j

/-- At every large enough size, every state's energy per atom is at least `bound`. -/
def Claim (bound : ℝ) : Prop :=
  ∀ᶠ n : ℕ in Filter.atTop, ∀ ψ, IsState (2 * n) ψ → 2 * n * bound ≤ energy ψ
```

## Numerical facts

These assertions were checked in ball arithmetic. The proof assumes them, as the proposition `Facts` about exact real numbers, with their definitions in the namespace `Numerics`. A body of `...` stands for an array in the certificate.

```python
bits = 128

coupling = 1.25
lower = -0.2610355
upper = -0.2544271
tiny = 1e-25

# ---------------------------------------------------------------- The lower bound
# There are nv memory fields on each side of a point, and nm monomials in them. Monomial 0 is 1.
def sizes(i: Nat) -> Nat: ...
nv = sizes(0)
nm = sizes(1)
nt = sizes(2)  # The fields' dynamics and the reference drift use only the first nt monomials.
nu = sizes(3)  # The number of polynomials that cut out the invariant set.
ns = sizes(4)  # The number of listed coefficients, over all the inequalities.
nq = 4 + 2 * nu  # The number of inequalities.

def ex(a: Nat, v: Nat) -> Nat: ...
def single(v: Nat) -> Nat: ...
def mul(a: Nat, b: Nat) -> Nat: ...  # A product's number, or nm if it has none.
def quo(c: Nat, j: Nat) -> Nat: ...
def parent(a: Nat) -> Nat: ...
def last(a: Nat) -> Nat: ...

assert 0 < nt and nt <= nm and all(ex(0, v) == 0 for v in range(nv))
assert all(single(v) < nt and all(ex(single(v), w) == (1 if w == v else 0) for w in range(nv)) for v in range(nv))
assert all(nm <= mul(a, b) or all(ex(mul(a, b), v) == ex(a, v) + ex(b, v) for v in range(nv)) for a in range(nm) for b in range(nm))
assert all(nm <= mul(a, j) or quo(mul(a, j), j) == a for a in range(nm) for j in range(nt))
assert all(nm <= quo(c, j) or mul(quo(c, j), j) == c for c in range(nm) for j in range(nt))
assert all(a == 0 or (parent(a) < a and last(a) < nv and mul(parent(a), single(last(a))) == a) for a in range(nm))

# Between atoms dz/dx = flow(z), and an atom of the first kind sends z to jump(z). Exchanging the kinds multiplies z by parity.
def flow(v: Nat, j: Nat) -> Real: ...
def jump(v: Nat, j: Nat) -> Real: ...
def parity(v: Nat) -> Real: ...

@table(nm)
def sign(a: Nat) -> Real:
    return prod(parity(v) ** ex(a, v) for v in range(nv))

@table(nm, nm)
def jumped(a: Nat, c: Nat) -> Real:
    return sum(jumped(parent(a), quo(c, j)) * jump(last(a), j) if quo(c, j) < nm else 0 for j in range(nt)) if parent(a) < a else (real(1) if c == 0 else 0)

@table(nm, nm)
def flowed(a: Nat, c: Nat) -> Real:
    return sum((flowed(parent(a), quo(c, j)) if j == single(last(a)) else 0) + (flow(last(a), j) if quo(c, j) == parent(a) else 0) if quo(c, j) < nm else 0 for j in range(nt)) if parent(a) < a else 0

assert all(parity(v) * parity(v) == 1 for v in range(nv))
assert all(flow(v, j) == 0 or (sign(j) == parity(v) and 0 < sum(ex(j, w) for w in range(nv))) for v in range(nv) for j in range(nt))
assert all(a == 0 or mul(b, j) < nm or jumped(parent(a), b) * jump(last(a), j) == 0 for a in range(nm) for b in range(nm) for j in range(nt))
assert all(a == 0 or mul(b, j) < nm or (flowed(parent(a), b) if j == single(last(a)) else 0) + (flow(last(a), j) if b == parent(a) else 0) == 0 for a in range(nm) for b in range(nm) for j in range(nt))

# Polynomials in the left and right fields. Number 0 is the drift F, 1 the energy flux W, and 2 + k the k-th invariant u.
def poly(p: Nat, a: Nat, b: Nat) -> Real: ...
def width(p: Nat, b: Nat) -> Nat: ...
def drift(i: Nat, j: Nat) -> Real: ...  # The reference drift v.

assert all(width(p, b) <= nm and all(a < width(p, b) or (poly(p, a, b) == 0 and poly(p, b, a) == 0) for a in range(nm)) for p in range(nu + 3) for b in range(nm))
assert all(poly(p + 1, a, b) * (sign(a) * sign(b)) == poly(p + 1, a, b) for p in range(nu + 2) for a in range(nm) for b in range(nm))
assert all((0 < k and b == 0) or poly(k + 2, a, b) == 0 for k in range(nu + 1) for a in range(nm) for b in range(nm))

def der(p: Nat, c: Nat, d: Nat) -> Real:
    return sum(poly(p, a, d) * flowed(a, c) for a in range(width(p, d))) - sum(poly(p, c, b) * flowed(b, d) for b in range(width(p, c)))

def step(p: Nat, c: Nat, d: Nat) -> Real:
    return sum(poly(p, a, d) * jumped(a, c) for a in range(width(p, d))) - sum(poly(p, c, b) * jumped(b, d) for b in range(width(p, c)))

def other(p: Nat, c: Nat, d: Nat) -> Real:
    return sum(poly(p, a, d) * (sign(a) * jumped(a, c) * sign(c)) for a in range(width(p, d))) - sum(poly(p, c, b) * (sign(b) * jumped(b, d) * sign(d)) for b in range(width(p, c)))

def one(a: Nat, b: Nat) -> Real:
    return (real(1) if b == 0 else 0) if a == 0 else 0

def ref(a: Nat, b: Nat) -> Real:
    return (drift(a, b) if b < nt else 0) if a < nt else 0

def rest(a: Nat, b: Nat) -> Real:
    return 0.5 * ref(a, b) - poly(0, a, b)

def cross(c: Nat, d: Nat) -> Real:
    return sum(sum(rest(quo(c, i), quo(d, j)) * drift(i, j) if quo(d, j) < nm else 0 for j in range(nt)) if quo(c, i) < nm else 0 for i in range(nt))

def square(a: Nat, b: Nat) -> Real:
    return sum(real(1) if a == mul(single(v), single(v)) else 0 for v in range(nv)) if b == 0 else 0

assert all(rest(a, b) == 0 or all(drift(i, j) == 0 or (mul(a, i) < nm and mul(b, j) < nm) for i in range(nt) for j in range(nt)) for a in range(nm) for b in range(nm))
assert all(mul(single(v), single(v)) < nm for v in range(nv))

def decay(k: Nat) -> Real: ...
def rate() -> Real: ...

assert 0 < rate() and all(0 < decay(k) and decay(k) < 1 for k in range(nu))

# The coefficients of tau^t L^a R^b in the polynomials that must be nonnegative.
def atom(t: Nat, a: Nat, b: Nat) -> Real:
    return cross(a, b) - 0.5 * der(0, a, b) + step(1, a, b) - (lower + tiny) * one(a, b) if t == 0 else ref(a, b) - poly(0, a, b) if t == 1 else 0.5 * (one(a, b) + poly(nu + 2, a, b) + poly(nu + 2, b, a)) - tiny * square(a, b)

def invariant(k: Nat, r: Nat, a: Nat, b: Nat) -> Real:
    return poly(k + 2, a, b) - decay(k) * poly(k + 3, a, b) - step(k + 3, a, b) if r == 0 else rate() * (poly(k + 2, a, b) - decay(k) * poly(k + 3, a, b)) - der(k + 3, a, b)

def plain(q: Nat, a: Nat, b: Nat) -> Real:
    return coupling * one(a, b) - step(0, a, b) if q == 1 else -2 * one(a, b) - other(0, a, b) - other(0, a, b) * (sign(a) * sign(b)) if q == 2 else der(1, a, b) if q == 3 else invariant((q - 4) // 2, q % 2, a, b)

def target(q: Nat, t: Nat, a: Nat, b: Nat) -> Real:
    return atom(t, a, b) if q == 0 else plain(q, a, b) if t == 0 else 0

# Each is a sum of squares. The Gram matrix is the stored one, with each coefficient's rounding error shared among its entries.
def listed(s: Nat, r: Nat) -> Nat: ...
def offset(q: Nat, t: Nat, b: Nat) -> Nat: ...
def order(q: Nat) -> Nat: ...
def basis(q: Nat, i: Nat, r: Nat) -> Nat: ...
def divides(a: Nat, c: Nat) -> Nat: ...
def begin(q: Nat) -> Nat: ...
def stored(i: Nat) -> Real: ...
def mirror(q: Nat, i: Nat) -> Nat: ...

def entry(i: Nat, j: Nat) -> Nat:
    return max(i, j) * (max(i, j) + 1) // 2 + min(i, j)

def gram(q: Nat, i: Nat, j: Nat) -> Real:
    m = entry(mirror(q, i), mirror(q, j))
    return stored(begin(q) + entry(i, j)) if entry(i, j) <= m else (-1) ** (basis(q, i, 0) + basis(q, j, 0)) * stored(begin(q) + m)

def find(q: Nat, t: Nat, a: Nat, b: Nat) -> Nat:
    s = offset(q, t, b) + a
    return s if s < ns and listed(s, 0) == q and listed(s, 1) == t and listed(s, 2) == a and listed(s, 3) == b else ns

@table(nq, sizes(5), sizes(5))
def slot(q: Nat, i: Nat, j: Nat) -> Nat:
    a = mul(basis(q, i, 1), basis(q, j, 1))
    b = mul(basis(q, i, 2), basis(q, j, 2))
    return find(q, basis(q, i, 0) + basis(q, j, 0), a, b) if a < nm and b < nm else ns

def may(s: Nat, i: Nat) -> Nat:
    return divides(basis(listed(s, 0), i, 1), listed(s, 2)) * divides(basis(listed(s, 0), i, 2), listed(s, 3))

@table(ns)
def count(s: Nat) -> Nat:
    return sum(0 if may(s, i) == 0 else sum(1 if slot(listed(s, 0), i, j) == s else 0 for j in range(order(listed(s, 0)))) for i in range(order(listed(s, 0))))

def total(s: Nat) -> Real:
    return sum(0 if may(s, i) == 0 else sum(gram(listed(s, 0), i, j) if slot(listed(s, 0), i, j) == s else 0 for j in range(order(listed(s, 0)))) for i in range(order(listed(s, 0))))

@table(ns)
def share(s: Nat) -> Real:
    return (target(listed(s, 0), listed(s, 1), listed(s, 2), listed(s, 3)) - total(s)) / count(s)

assert all(basis(q, i, 0) < 2 and basis(q, i, 1) < nm and basis(q, i, 2) < nm for q in range(nq) for i in range(order(q)))
assert all(ns <= slot(q, i, j) or may(slot(q, i, j), i) != 0 for q in range(nq) for i in range(order(q)) for j in range(order(q)))
assert all((find(q, t, a, b) < ns and count(find(q, t, a, b)) != 0) or target(q, t, a, b) == 0 for a in range(nm) for b in range(nm) for q in range(nq) for t in range(3))
assert all(psd(order(q), lambda i, j: gram(q, i, j) + share(slot(q, i, j)) if slot(q, i, j) < ns else 0) for q in range(nq))

# ---------------------------------------------------------------- The upper bound
# A continuous matrix product state. The two kinds' matrices commute exactly, and gauge brings them to the left canonical form.
bond = sizes(6)

def raw(s: Nat, i: Nat, j: Nat) -> Real: ...
def gauge(i: Nat, j: Nat) -> Real: ...
def skew(i: Nat, j: Nat) -> Real: ...
def potential(i: Nat, j: Nat) -> Real: ...

assert all(sum(raw(0, i, k) * raw(1, k, j) for k in range(bond)) == sum(raw(1, i, k) * raw(0, k, j) for k in range(bond)) for i in range(bond) for j in range(bond))
assert 0 < bond and all(gauge(i, i) != 0 and all(j <= i or gauge(i, j) == 0 for j in range(bond)) for i in range(bond))

@table(bond, bond)
def inverse(i: Nat, j: Nat) -> Real:
    return ((real(1) if i == j else 0) - sum(gauge(i, k) * inverse(k, j) for k in range(i))) / gauge(i, i)

@table(2, bond, bond)
def half(s: Nat, i: Nat, j: Nat) -> Real:
    return sum(gauge(i, k) * raw(s, k, j) for k in range(bond))

@table(2, bond, bond)
def R(s: Nat, i: Nat, j: Nat) -> Real:
    return sum(half(s, i, k) * inverse(k, j) for k in range(bond))

@table(2, bond, bond)
def number(s: Nat, i: Nat, j: Nat) -> Real:
    return sum(R(s, k, i) * R(s, k, j) for k in range(bond))

@table(bond, bond)
def Q(i: Nat, j: Nat) -> Real:
    return skew(i, j) - skew(j, i) - (number(0, i, j) + number(1, i, j)) / 2

@table(2, bond, bond)
def slope(s: Nat, i: Nat, j: Nat) -> Real:
    return sum(R(s, i, k) * Q(k, j) for k in range(bond)) - sum(Q(i, k) * R(s, k, j) for k in range(bond))

@table(2, 2, bond, bond)
def pair(s: Nat, t: Nat, i: Nat, j: Nat) -> Real:
    return sum(R(s, i, k) * R(t, k, j) for k in range(bond))

@table(2, bond, bond)
def moved(s: Nat, i: Nat, j: Nat) -> Real:
    return sum(R(s, k, i) * potential(k, j) for k in range(bond))

def touching(s: Nat, t: Nat, i: Nat, j: Nat) -> Real:
    return sum(pair(s, t, k, i) * pair(s, t, k, j) for k in range(bond))

def excess(i: Nat, j: Nat) -> Real:
    return (sum(Q(k, i) * potential(k, j) for k in range(bond)) + sum(potential(i, k) * Q(k, j) for k in range(bond))
        + sum(sum(moved(s, i, k) * R(s, k, j) for k in range(bond)) - upper * number(s, i, j) + sum(slope(s, k, i) * slope(s, k, j) for k in range(bond)) / 2
              + (coupling * touching(s, s, i, j) - touching(s, 1 - s, i, j)) / 2 for s in range(2)))

assert psd(bond, lambda i, j: -excess(i, j) - (tiny if i == j else 0))
```

The certificate's arrays, by value or by size: ex: 3190 × 9; single = [1, 2, 3, 4, 15, 16, 17, 18, 19]; mul: 3190 × 3190; quo: 3190 × 20; last: 3190; parent: 3190; flow: 9 × 20; jump: 9 × 20; parity = [-1.0, -1.0, 1.0, -1.0, 1.0, -1.0, 1.0, -1.0, 1.0]; poly: 7 × 3190 × 3190; width: 7 × 3190; drift: 20 × 20; decay = [0.015, 0.06, 0.25, 0.7]; rate = 4.0; divides: 3190 × 3190; sizes = [9, 3190, 20, 4, 195424, 1055, 320]; listed: 195424 × 4; offset: 12 × 3 × 3190; order = [1055, 255, 255, 999, 20, 20, 20, 20, 20, 20, 20, 20]; basis: 12 × 1055 × 3; mirror: 12 × 1055; stored: 1123500; begin = [0, 557040, 589680, 622320, 1121820, 1122030, 1122240, 1122450, 1122660, 1122870, 1123080, 1123290, 1123500]; raw: 2 × 320 × 320; gauge: 320 × 320; skew: 320 × 320; potential: 320 × 320.

## Proof

Comments that start with `-->` or `/->` are Lean's own output: what is new in the first goal and its hypotheses before the next tactic, apart from very long entries. In them, … is a subterm that hasn't changed since that goal or hypothesis was last shown.

```lean
/-! # The lower bound from local inequalities for memory fields -/
noncomputable section
namespace LB
open Function Finset

section Nice
variable {X Y V : Type*} [NormedAddCommGroup X] [MeasurableSpace X] [BorelSpace X] [ProperSpace X]
  [NormedAddCommGroup Y] [MeasurableSpace Y] [BorelSpace Y] [ProperSpace Y]
  [NormedAddCommGroup V] [MeasurableSpace V] [BorelSpace V] [ProperSpace V]

/-- Measurable, and bounded on bounded sets. -/
def Nice (f : X → Y) : Prop := Measurable f ∧ ∀ r : ℝ, ∃ C : ℝ, ∀ x, ‖x‖ ≤ r → ‖f x‖ ≤ C

theorem nice_cont {f : X → Y} (h : Continuous f) : Nice f := by
  refine ⟨h.measurable, fun r => ?_⟩
  --> r : ℝ  ⊢ ∃ C, ∀ (x : X), ‖x‖ ≤ r → ‖f x‖ ≤ C
  obtain ⟨C, hC⟩ := (isCompact_closedBall (0 : X) r).exists_bound_of_continuousOn h.continuousOn
  --> C : ℝ;  hC : ∀ x ∈ Metric.closedBall 0 r, ‖f x‖ ≤ C
  exact ⟨C, fun x hx => hC x (by simpa using hx)⟩

theorem Nice.comp {g : Y → V} {f : X → Y} (hg : Nice g) (hf : Nice f) : Nice fun x => g (f x) := by
  refine ⟨hg.1.comp hf.1, fun r => ?_⟩
  --> r : ℝ  ⊢ ∃ C, ∀ (x : X), ‖x‖ ≤ r → ‖(fun x => g (f x)) x‖ ≤ C
  obtain ⟨C, hC⟩ := hf.2 r
  --> C : ℝ;  hC : ∀ (x : X), ‖x‖ ≤ r → ‖f x‖ ≤ C
  obtain ⟨D, hD⟩ := hg.2 C
  --> D : ℝ;  hD : ∀ (x : Y), ‖x‖ ≤ C → ‖g x‖ ≤ D
  exact ⟨D, fun x hx => hD _ (hC x hx)⟩

theorem Nice.pair {f : X → Y} {g : X → V} (hf : Nice f) (hg : Nice g) : Nice fun x => (f x, g x) := by
  refine ⟨hf.1.prodMk hg.1, fun r => ?_⟩
  --> r : ℝ  ⊢ ∃ C, ∀ (x : X), ‖x‖ ≤ r → ‖(fun x => (f x, g x)) x‖ ≤ C
  obtain ⟨C, hC⟩ := hf.2 r
  --> C : ℝ;  hC : ∀ (x : X), ‖x‖ ≤ r → ‖f x‖ ≤ C
  obtain ⟨D, hD⟩ := hg.2 r
  --> D : ℝ;  hD : ∀ (x : X), ‖x‖ ≤ r → ‖g x‖ ≤ D
  exact ⟨max C D, fun x hx => max_le_max (hC x hx) (hD x hx)⟩

theorem Nice.add {f g : X → Y} (hf : Nice f) (hg : Nice g) : Nice fun x => f x + g x :=
  (nice_cont continuous_add).comp (hf.pair hg)

theorem Nice.mul {f g : X → ℝ} (hf : Nice f) (hg : Nice g) : Nice fun x => f x * g x :=
  (nice_cont continuous_mul).comp (hf.pair hg)

theorem Nice.ite {f : X → Y} (hf : Nice f) {p : X → Prop} [DecidablePred p] (hp : Measurable p) :
    Nice fun x => if p x then f x else 0 := by
  refine ⟨Measurable.ite hp.setOf hf.1 measurable_const, fun r => ?_⟩
  --> r : ℝ  ⊢ ∃ C, ∀ (x : X), ‖x‖ ≤ r → ‖(fun x => if p x then f x else 0) x‖ ≤ C
  obtain ⟨C, hC⟩ := hf.2 r
  --> C : ℝ;  hC : ∀ (x : X), ‖x‖ ≤ r → ‖f x‖ ≤ C
  refine ⟨C, fun x hx => le_trans ?_ (hC x hx)⟩
  --> x : X;  hx : ‖x‖ ≤ r  ⊢ ‖(fun x => if p x then f x else 0) x‖ ≤ ‖f x‖
  by_cases h : p x <;> simp [h]

theorem nice_sum {ι : Type*} (s : Finset ι) {f : ι → X → Y} (h : ∀ i, Nice (f i)) :
    Nice fun x => ∑ i ∈ s, f i x := …  -- left out, as it's much like another proof

theorem nice_filter {ι : Type*} [Fintype ι] {f : Finset ι → X → Y} (h : ∀ s, Nice (f s))
    (p : X → ι → Prop) [∀ x, DecidablePred (p x)] (hp : ∀ i, Measurable fun x => p x i) :
    Nice fun x => f (univ.filter (p x)) x := by
  classical
  have := nice_sum univ fun s => (h s).ite (p := fun x => univ.filter (p x) = s) (by
    --> s : Finset ι  ⊢ Measurable fun x => filter (p x) univ = s
    simp only [Finset.ext_iff, mem_filter, mem_univ, true_and]
    --> ⊢ Measurable fun x => ∀ (a : ι), p x a ↔ a ∈ s
    exact Measurable.forall fun i => (hp i).iff measurable_const)
  --> this : Nice fun x => ∑ i, if filter (p x) univ = i then f i x else 0
  simpa using this

theorem Nice.integrable {f : X → ℝ} (hf : Nice f) (μ : Measure X) [IsFiniteMeasureOnCompacts μ] (r : ℝ)
    (h : ∀ x, f x ≠ 0 → ‖x‖ ≤ r) : Integrable f μ := by
  obtain ⟨C, hC⟩ := hf.2 r
  --> C : ℝ;  hC : ∀ (x : X), ‖x‖ ≤ r → ‖f x‖ ≤ C
  rw [← integrableOn_iff_integrable_of_support_subset (s := Metric.closedBall 0 r) (fun x hx => by simpa using h x hx)]
  --> ⊢ IntegrableOn f (Metric.closedBall 0 r) μ
  refine Measure.integrableOn_of_bounded (M := C) measure_closedBall_lt_top.ne hf.1.aestronglyMeasurable ?_
  --> ⊢ ∀ᵐ (a : X) ∂μ.restrict (Metric.closedBall 0 r), ‖f a‖ ≤ C
  exact ae_restrict_of_forall_mem measurableSet_closedBall fun x hx => hC x (by simpa using hx)
end Nice

theorem piecewise_ftc {ι : Type*} [DecidableEq ι] (x : ι → ℝ) (a : ℝ) (s : Finset ι) :
    ∀ (b : ℝ) (G G' : Finset ι → Finset ι → ℝ → ℝ), (∀ S T y, HasDerivAt (G S T) (G' S T y) y) →
    (∀ S T, Continuous (G' S T)) → Set.InjOn x s → (∀ j ∈ s, a < x j ∧ x j < b) →
    IntervalIntegrable (fun y => G' (s.filter (x · < y)) (s.filter (y < x ·)) y) volume a b ∧
    (∫ y in a..b, G' (s.filter (x · < y)) (s.filter (y < x ·)) y) +
      ∑ j ∈ s, (G (insert j (s.filter (x · < x j))) (s.filter (x j < x ·)) (x j) -
        G (s.filter (x · < x j)) (insert j (s.filter (x j < x ·))) (x j)) = G s ∅ b - G ∅ s a := by
  induction s using Finset.induction_on_max_value x with
  | empty =>
    intro b G G' hd hc _ _
    --> b : ℝ;  G G' : Finset ι → Finset ι → ℝ → ℝ
    --> hd : ∀ (S T : Finset ι) (y : ℝ), HasDerivAt (G S T) (G' S T y) y
    --> hc : ∀ (S T : Finset ι), Continuous (G' S T);  a✝¹ : Set.InjOn x ↑∅;  a✝ : ∀ j ∈ ∅, a < x j ∧ x j < b
    --> ⊢ IntervalIntegrable (fun y => G' ({x_1 ∈ ∅ | x x_1 < y}) ({x_1 ∈ ∅ | y < x x_1}) y) volume a b ∧ (∫ (y : ℝ) in a..b, G' ({x_1 ∈ ∅ | x x_1 < y}) ({x_1 ∈ ∅ | y < x x_1}) y) + ∑ j ∈ ∅, (G (insert j ({x_1 ∈ ∅ | x x_1 < x j})) ({x_1 ∈ ∅ | x j < x x_1}) (x j) - G ({x_1 ∈ ∅ | x x_1 < x j}) (insert j ({x_1 ∈ ∅ | x j < x x_1})) (x j)) = G ∅ ∅ b - G ∅ ∅ a
    simpa using ⟨(hc _ _).intervalIntegrable _ _,
      intervalIntegral.integral_eq_sub_of_hasDerivAt (fun y _ => hd _ _ y) ((hc _ _).intervalIntegrable _ _)⟩
  | insert j s hj hmax ih =>
    --> j : ι;  hj : j ∉ s;  hmax : ∀ x_1 ∈ s, x x_1 ≤ x j  ⊢ (long)
    intro b G G' hd hc hinj hab
    --> b : ℝ;  G G' : Finset ι → Finset ι → ℝ → ℝ
    --> hd : ∀ (S T : Finset ι) (y : ℝ), HasDerivAt (G S T) (G' S T y) y
    --> hc : ∀ (S T : Finset ι), Continuous (G' S T);  hinj : Set.InjOn x ↑(insert j s)
    --> hab : ∀ j_1 ∈ insert j s, a < x j_1 ∧ x j_1 < b  ⊢ (long)
    have hlt : ∀ k ∈ s, x k < x j := fun k hk => (hmax k hk).lt_of_ne fun h =>
      hj (hinj (by simp [hk]) (by simp) h ▸ hk)
    obtain ⟨ha, hb⟩ := hab j (by simp)
    --> ha : a < x j;  hb : x j < b  ⊢ (long)
    obtain ⟨i1, e1⟩ := ih (x j) (fun S T => G S (insert j T)) (fun S T => G' S (insert j T))
      (fun _ _ => hd _ _) (fun _ _ => hc _ _) (hinj.mono (by simp)) (fun k hk => ⟨(hab k (by simp [hk])).1, hlt k hk⟩)
    --> i1 : IntervalIntegrable (fun y => G' ({x_1 ∈ s | x x_1 < y}) (insert j ({x_1 ∈ s | y < x x_1})) y) volume a (x j)
    --> e1 : (∫ (y : ℝ) in a..x j, G' ({x_1 ∈ s | x x_1 < y}) (insert j ({x_1 ∈ s | y < x x_1})) y) + ∑ j_1 ∈ s, (G (insert j_1 ({x_1 ∈ s | x x_1 < x j_1})) (insert j ({x_1 ∈ s | x j_1 < x x_1})) (x j_1) - G ({x_1 ∈ s | x x_1 < x j_1}) (insert j (insert j_1 ({x_1 ∈ s | x j_1 < x x_1}))) (x j_1)) = G s (insert j ∅) (x j) - G ∅ (insert j s) a
    --> ⊢ (long)
    set g := fun y => G' ((insert j s).filter (x · < y)) ((insert j s).filter (y < x ·)) y
    --> ⊢ IntervalIntegrable g volume a b ∧ intervalIntegral g a b volume + ∑ j_1 ∈ insert j s, (G (insert j_1 ({x_1 ∈ insert j s | x x_1 < x j_1})) ({x_1 ∈ insert j s | x j_1 < x x_1}) (x j_1) - G ({x_1 ∈ insert j s | x x_1 < x j_1}) (insert j_1 ({x_1 ∈ insert j s | x j_1 < x x_1})) (x j_1)) = G (insert j s) ∅ b - G ∅ (insert j s) a
    have c1 : Set.EqOn (fun y => G' (s.filter (x · < y)) (insert j (s.filter (y < x ·))) y) g (Set.uIoo a (x j)) := by
      intro y hy
      --> y : ℝ;  hy : y ∈ Set.uIoo a (x j)
      --> ⊢ (fun y => G' ({x_1 ∈ s | x x_1 < y}) (insert j ({x_1 ∈ s | y < x x_1})) y) y = g y
      rw [Set.uIoo_of_le ha.le] at hy
      --> hy : y ∈ Set.Ioo a (x j)
      simp [g, filter_insert, hy.2, hy.2.not_gt]
    have c2 : Set.EqOn (G' (insert j s) ∅) g (Set.uIoo (x j) b) := by
      intro y hy
      --> y : ℝ;  hy : y ∈ Set.uIoo (x j) b  ⊢ G' (insert j s) ∅ y = g y
      rw [Set.uIoo_of_le hb.le] at hy
      --> hy : y ∈ Set.Ioo (x j) b
      have : ∀ k ∈ insert j s, x k < y := by simpa using ⟨hy.1, fun k hk => (hlt k hk).trans hy.1⟩
      simp only [g]
      --> ⊢ G' (insert j s) ∅ y = G' ({x_1 ∈ insert j s | x x_1 < y}) ({x_1 ∈ insert j s | y < x x_1}) y
      rw [filter_true_of_mem this, filter_false_of_mem fun k hk => (this k hk).not_gt]
    have i2 := (hc (insert j s) ∅).intervalIntegrable (μ := volume) (x j) b
    --> i2 : IntervalIntegrable (G' (insert j s) ∅) volume (x j) b
    have j1 := i1.congr_uIoo c1
    --> j1 : IntervalIntegrable g volume a (x j)
    have j2 := i2.congr_uIoo c2
    --> j2 : IntervalIntegrable g volume (x j) b
    refine ⟨j1.trans j2, ?_⟩
    --> ⊢ intervalIntegral g a b volume + ∑ j_1 ∈ insert j s, (G (insert j_1 ({x_1 ∈ insert j s | x x_1 < x j_1})) ({x_1 ∈ insert j s | x j_1 < x x_1}) (x j_1) - G ({x_1 ∈ insert j s | x x_1 < x j_1}) (insert j_1 ({x_1 ∈ insert j s | x j_1 < x x_1})) (x j_1)) = G (insert j s) ∅ b - G ∅ (insert j s) a
    rw [← intervalIntegral.integral_add_adjacent_intervals j1 j2, ← intervalIntegral.integral_congr_uIoo c1,
      ← intervalIntegral.integral_congr_uIoo c2, intervalIntegral.integral_eq_sub_of_hasDerivAt (fun y _ => hd _ _ y) i2,
      sum_insert hj, sum_congr rfl (g := fun k => G (insert k (s.filter (x · < x k))) (insert j (s.filter (x k < x ·))) (x k) -
        G (s.filter (x · < x k)) (insert j (insert k (s.filter (x k < x ·)))) (x k))]
    · simp only [filter_insert, lt_irrefl, if_false]
      rw [filter_true_of_mem hlt, filter_false_of_mem (p := (x j < x ·)) fun k hk => (hlt k hk).not_gt]
      --> ⊢ (∫ (x_1 : ℝ) in a..x j, G' ({x_2 ∈ s | x x_2 < x_1}) (insert j ({x_2 ∈ s | x_1 < x x_2})) x_1) + (G (insert j s) ∅ b - G (insert j s) ∅ (x j)) + (G (insert j s) ∅ (x j) - G s (insert j ∅) (x j) + ∑ k ∈ s, (G (insert k ({x_1 ∈ s | x x_1 < x k})) (insert j ({x_1 ∈ s | x k < x x_1})) (x k) - G ({x_1 ∈ s | x x_1 < x k}) (insert j (insert k ({x_1 ∈ s | x k < x x_1}))) (x k))) = …
      linarith
    --> ⊢ ∀ x_1 ∈ s, G (insert x_1 ({x_2 ∈ insert j s | x x_2 < x x_1})) ({x_2 ∈ insert j s | x x_1 < x x_2}) (x x_1) - G ({x_2 ∈ insert j s | x x_2 < x x_1}) (insert x_1 ({x_2 ∈ insert j s | x x_1 < x x_2})) (x x_1) = G (insert x_1 ({x_2 ∈ s | x x_2 < x x_1})) (insert j ({x_2 ∈ s | x x_1 < x x_2})) (x x_1) - G ({x_2 ∈ s | x x_2 < x x_1}) (insert j (insert x_1 ({x_2 ∈ s | x x_1 < x x_2}))) (x x_1)
    · intro k hk
      --> k : ι;  hk : k ∈ s
      --> ⊢ G (insert k ({x_1 ∈ insert j s | x x_1 < x k})) ({x_1 ∈ insert j s | x k < x x_1}) (x k) - G ({x_1 ∈ insert j s | x x_1 < x k}) (insert k ({x_1 ∈ insert j s | x k < x x_1})) (x k) = G (insert k ({x_1 ∈ s | x x_1 < x k})) (insert j ({x_1 ∈ s | x k < x x_1})) (x k) - G ({x_1 ∈ s | x x_1 < x k}) (insert j (insert k ({x_1 ∈ s | x k < x x_1}))) (x k)
      simp [filter_insert, hlt k hk, (hlt k hk).not_gt, Finset.insert_comm]

section Contact
variable {N : ℕ}

def CI (i j : Fin N) (h : (Fin N → ℝ) → ℝ) (x : Fin N → ℝ) : ℝ :=
  if x i ∈ Set.Icc 0 1 then h (update x i (x j)) else 0

theorem contact_eq (ψ : (Fin N → ℝ) → ℝ) (i j : Fin N) : contact ψ i j = ∫ x, CI i j (fun x => ψ x ^ 2) x := by
  rw [contact, ← integral_indicator (s := {x : Fin N → ℝ | x i ∈ Set.Icc 0 1}) (measurable_pi_apply i measurableSet_Icc)]
  --> ⊢ ∫ (x : Fin N → ℝ), {x | x i ∈ Set.Icc 0 1}.indicator (fun x => ψ (update x i (x j)) ^ 2) x ∂volume = …
  simp [CI, Set.indicator]

theorem CI_symm {i j : Fin N} (h : (Fin N → ℝ) → ℝ) : ∫ x, CI j i h x = ∫ x, CI i j h x := by
  rw [← ((volume_measurePreserving_piCongrLeft (fun _ : Fin N => ℝ) (Equiv.swap i j)).symm).integral_comp']
  --> ⊢ ∫ (x : Fin N → ℝ), CI j i h ((MeasurableEquiv.piCongrLeft (fun x => ℝ) (Equiv.swap i j)).symm x) = ∫ (x : Fin N → ℝ), CI i j h x
  congr 1; ext x
  --> x : Fin N → ℝ
  --> ⊢ CI j i h ((MeasurableEquiv.piCongrLeft (fun x => ℝ) (Equiv.swap i j)).symm x) = CI i j h x
  change CI j i h (fun k => x (Equiv.swap i j k)) = _
  --> ⊢ (CI j i h fun k => x ((Equiv.swap i j) k)) = CI i j h x
  simp only [CI, Equiv.swap_apply_left, Equiv.swap_apply_right]
  --> ⊢ (if x i ∈ Set.Icc 0 1 then h (update (fun k => x ((Equiv.swap i j) k)) j (x j)) else 0) = if x i ∈ Set.Icc 0 1 then h (update x i (x j)) else 0
  congr 2; ext k
  --> k : Fin N  ⊢ update (fun k => x ((Equiv.swap i j) k)) j (x j) k = update x i (x j) k
  simp only [update_apply, Equiv.swap_apply_def]; /-> ⊢ (if k = j then x j else x (if k = i then j else if k = j then i else k)) = if k = i then x j else x k -/ grind

theorem CI_integrable (i j : Fin N) {h : (Fin N → ℝ) → ℝ} (hh : Nice h) (r : ℝ) (hr : ∀ x, h x ≠ 0 → ‖x‖ ≤ r) :
    Integrable (CI i j h) := by
  refine ((hh.comp (nice_cont (by fun_prop))).ite (measurableSet_Icc.mem.comp (measurable_pi_apply i))).integrable _ (max 1 r) ?_
  --> ⊢ ∀ (x : Fin N → ℝ), (if ((fun x => x ∈ Set.Icc 0 1) ∘ fun f => f i) x then h (update x i (x j)) else 0) ≠ 0 → ‖x‖ ≤ max 1 r
  intro x hx
  --> x : Fin N → ℝ
  --> hx : (if ((fun x => x ∈ Set.Icc 0 1) ∘ fun f => f i) x then h (update x i (x j)) else 0) ≠ 0
  obtain ⟨h1, h2⟩ := ite_ne_right_iff.1 hx
  --> h1 : ((fun x => x ∈ Set.Icc 0 1) ∘ fun f => f i) x;  h2 : h (update x i (x j)) ≠ 0
  refine (pi_norm_le_iff_of_nonneg (by positivity)).2 fun k => ?_
  --> k : Fin N  ⊢ ‖x k‖ ≤ max 1 r
  by_cases hk : k = i
  --> hk : k = i
  · subst hk; /-> hx : (if ((fun x => x ∈ Set.Icc 0 1) ∘ fun f => f k) x then h (update x k (x j)) else 0) ≠ 0;  h1 : ((fun x => x ∈ Set.Icc 0 1) ∘ fun f => f k) x;  h2 : h (update x k (x j)) ≠ 0 -/ exact le_max_of_le_left (by rw [Real.norm_of_nonneg h1.1]; /-> ⊢ (fun f => f k) x ≤ 1 -/ exact h1.2)
  --> hk : ¬k = i
  · exact le_max_of_le_right (by simpa [hk] using (norm_le_pi_norm _ k).trans (hr _ h2))

theorem ae_inj (n : ℕ) : ∀ᵐ x : Fin n → ℝ, Injective x := by
  simp only [Injective]
  --> ⊢ ∀ᵐ (x : Fin n → ℝ), ∀ ⦃a₁ a₂ : Fin n⦄, x a₁ = x a₂ → a₁ = a₂
  refine ae_all_iff.2 fun a => ae_all_iff.2 fun b => ?_
  --> a b : Fin n  ⊢ ∀ᵐ (a_1 : Fin n → ℝ), a_1 a = a_1 b → a = b
  by_cases h : a = b
  --> h : a = b
  · simp [h]
  --> h : ¬a = b
  have := Measure.addHaar_submodule volume (LinearMap.ker (LinearMap.proj (R := ℝ) (φ := fun _ : Fin n => ℝ) a - LinearMap.proj b)) (by
    --> ⊢ (LinearMap.proj a - LinearMap.proj b).ker ≠ ⊤
    intro ht
    --> ht : (LinearMap.proj a - LinearMap.proj b).ker = ⊤  ⊢ False
    have := Submodule.eq_top_iff'.1 ht (Pi.single b 1)
    --> this : Pi.single b 1 ∈ (LinearMap.proj a - LinearMap.proj b).ker
    simp [h] at this)
  --> this : volume ↑(LinearMap.proj a - LinearMap.proj b).ker = 0
  filter_upwards [measure_eq_zero_iff_ae_notMem.1 this] with x hx hab
  --> x : Fin n → ℝ;  hx : x ∉ ↑(LinearMap.proj a - LinearMap.proj b).ker;  hab : x a = x b
  simp [hab] at hx

theorem integral_lines (i : Fin N) {f : (Fin N → ℝ) → ℝ} (hf : Integrable f)
    (h : ∀ x : Fin N → ℝ, Set.InjOn x (univ.erase i) → ∫ y, f (update x i y) = 0) : ∫ x, f x = 0 := by
  obtain ⟨n, rfl⟩ : ∃ n, N = n + 1 := ⟨N - 1, by have := i.2; /-> this : ↑i < N  ⊢ N = N - 1 + 1 -/ omega⟩
  --> ⊢ ∫ (x : Fin (n + 1) → ℝ), f x = 0
  have m := (volume_preserving_piFinSuccAbove (fun _ : Fin (n + 1) => ℝ) i).symm
  --> m : MeasurePreserving (⇑(MeasurableEquiv.piFinSuccAbove (fun x => ℝ) i).symm) volume volume
  rw [← m.integral_comp']
  --> ⊢ ∫ (x : ℝ × (Fin n → ℝ)), f ((MeasurableEquiv.piFinSuccAbove (fun x => ℝ) i).symm x) ∂volume = 0
  refine (integral_prod_symm _ (m.integrable_comp_of_integrable hf)).trans (integral_eq_zero_of_ae ?_)
  --> ⊢ (fun y => ∫ (x : ℝ), (f ∘ ⇑(MeasurableEquiv.piFinSuccAbove (fun x => ℝ) i).symm) (x, y)) =ᵐ[volume] 0
  filter_upwards [ae_inj n] with z hz
  --> z : Fin n → ℝ;  hz : Injective z
  --> ⊢ ∫ (x : ℝ), (f ∘ ⇑(MeasurableEquiv.piFinSuccAbove (fun x => ℝ) i).symm) (x, z) = 0 z
  have := h (i.insertNth 0 z) (by
    --> ⊢ Set.InjOn (i.insertNth 0 z) ↑(univ.erase i)
    intro a ha b hb hab
    --> a : Fin (n + 1);  ha : a ∈ ↑(univ.erase i);  b : Fin (n + 1);  hb : b ∈ ↑(univ.erase i)
    --> hab : i.insertNth 0 z a = i.insertNth 0 z b  ⊢ a = b
    obtain ⟨a, rfl⟩ := Fin.exists_succAbove_eq (ne_of_mem_erase ha)
    --> a : Fin n;  ha : i.succAbove a ∈ ↑(univ.erase i)
    --> hab : i.insertNth 0 z (i.succAbove a) = i.insertNth 0 z b  ⊢ i.succAbove a = b
    obtain ⟨b, rfl⟩ := Fin.exists_succAbove_eq (ne_of_mem_erase hb)
    --> b : Fin n;  hb : i.succAbove b ∈ ↑(univ.erase i)
    --> hab : i.insertNth 0 z (i.succAbove a) = i.insertNth 0 z (i.succAbove b)
    --> ⊢ i.succAbove a = i.succAbove b
    simp at hab; /-> hab : z a = z b -/ rw [hz hab])
  --> this : ∫ (y : ℝ), f (update (i.insertNth 0 z) i y) = 0
  simpa [Fin.insertNthEquiv] using this
end Contact

variable {Z : Type} [NormedAddCommGroup Z] [NormedSpace ℝ Z] [FiniteDimensional ℝ Z] [MeasurableSpace Z] [BorelSpace Z]

def Der (f : Z → Z) (P : Z × Z → ℝ) (z : Z × Z) : ℝ := fderiv ℝ P z (f z.1, -f z.2)
def Jmp (J : Z → Z) (P : Z × Z → ℝ) (z : Z × Z) : ℝ := P (J z.1, z.2) - P (z.1, J z.2)

/-- The fields of each side follow `f` between atoms, jump by `J` at an atom, and stay in `Ω`. -/
structure Local (Z : Type) [NormedAddCommGroup Z] [NormedSpace ℝ Z] (e : ℝ) where
  f : Z → Z
  J : Bool → Z → Z
  Ω : Set Z
  F : Bool → Z × Z → ℝ
  W : Z × Z → ℝ
  r : ℝ
  cf : ContDiff ℝ 1 f
  f0 : f 0 = 0
  cJ : ∀ σ, Continuous (J σ)
  cF : ∀ σ, ContDiff ℝ 1 (F σ)
  cW : ContDiff ℝ 1 W
  m0 : 0 ∈ Ω
  mJ : ∀ σ, ∀ z ∈ Ω, J σ z ∈ Ω
  hr : ∀ z ∈ Ω, ‖z‖ ≤ r
  h0 : ∀ z ∈ Ω ×ˢ Ω, 0 ≤ Der f W z
  h1 : ∀ σ, ∀ z ∈ Ω ×ˢ Ω, e + (Der f (F σ) z + F σ z ^ 2) / 2 ≤ Jmp (J σ) W z
  h2 : ∀ σ τ, ∀ z ∈ Ω ×ˢ Ω, (Jmp (J τ) (F σ) z + Jmp (J σ) (F τ) z) / 2 ≤ if σ = τ then repulsion else -1

structure Cert (Z : Type) [NormedAddCommGroup Z] [NormedSpace ℝ Z] (e : ℝ) extends Local Z e where
  Φ : Z × ℝ → Z
  cΦ : Continuous Φ
  Φ0 : ∀ z, Φ (z, 0) = z
  dΦ : ∀ z t, HasDerivAt (fun t => Φ (z, t)) (f (Φ (z, t))) t
  mΦ : ∀ z ∈ Ω, ∀ t, 0 ≤ t → Φ (z, t) ∈ Ω

def kind {N : ℕ} (i : Fin N) : Bool := i.val % 2 = 0

namespace Cert
variable {e : ℝ} (c : Cert Z e) {N : ℕ}

def st : ℕ → Finset (Fin N) → (Fin N → ℝ) → ℝ → Z
  | 0, _, _, _ => 0
  | n + 1, s, x, y => ∑ j ∈ s,
    if ∀ k ∈ s.erase j, x k < x j then c.Φ (c.J (kind j) (st n (s.erase j) x (x j)), y - x j) else 0

def L (s : Finset (Fin N)) (x : Fin N → ℝ) (y : ℝ) : Z := c.st s.card s x y

theorem st_max {n : ℕ} {s : Finset (Fin N)} {x : Fin N → ℝ} {j : Fin N} (hj : j ∈ s) (h : ∀ k ∈ s.erase j, x k < x j) (y : ℝ) :
    c.st (n + 1) s x y = c.Φ (c.J (kind j) (c.st n (s.erase j) x (x j)), y - x j) := by
  rw [st, sum_eq_single_of_mem j hj, if_pos h]
  --> ⊢ ∀ b ∈ s, b ≠ j → (if ∀ k ∈ s.erase b, x k < x b then c.Φ (c.J (kind b) (c.st n (s.erase b) x (x b)), y - x b) else 0) = 0
  intro k hk hkj
  --> k : Fin N;  hk : k ∈ s;  hkj : k ≠ j
  --> ⊢ (if ∀ k_1 ∈ s.erase k, x k_1 < x k then c.Φ (c.J (kind k) (c.st n (s.erase k) x (x k)), y - x k) else 0) = 0
  exact if_neg fun h' => (h k (by simp [hk, hkj])).not_gt (h' j (by simp [hj, hkj.symm]))

theorem st_none {n : ℕ} {s : Finset (Fin N)} {x : Fin N → ℝ} (h : ¬∃ j ∈ s, ∀ k ∈ s.erase j, x k < x j) (y : ℝ) :
    c.st (n + 1) s x y = 0 := by
  rw [st]; /-> ⊢ (∑ j ∈ s, if ∀ k ∈ s.erase j, x k < x j then c.Φ (c.J (kind j) (c.st n (s.erase j) x (x j)), y - x j) else 0) = 0 -/ exact sum_eq_zero fun j hj => if_neg fun h' => h ⟨j, hj, h'⟩

theorem st_deriv (n : ℕ) (s : Finset (Fin N)) (x : Fin N → ℝ) (y : ℝ) :
    HasDerivAt (fun y => c.st n s x y) (c.f (c.st n s x y)) y := by
  cases n with
  --> ⊢ HasDerivAt (fun y => c.st 0 s x y) (c.f (c.st 0 s x y)) y
  | zero => simpa [st, c.f0] using hasDerivAt_const y (0 : Z)
  | succ n =>
    --> ⊢ HasDerivAt (fun y => c.st (n + 1) s x y) (c.f (c.st (n + 1) s x y)) y
    by_cases h : ∃ j ∈ s, ∀ k ∈ s.erase j, x k < x j
    --> h : ∃ j ∈ s, ∀ k ∈ s.erase j, x k < x j
    · obtain ⟨j, hj, h⟩ := h
      --> j : Fin N;  hj : j ∈ s;  h : ∀ k ∈ s.erase j, x k < x j
      simp only [c.st_max hj h]
      --> ⊢ HasDerivAt (fun y => c.Φ (c.J (kind j) (c.st n (s.erase j) x (x j)), y - x j)) (c.f (c.Φ (c.J (kind j) (c.st n (s.erase j) x (x j)), y - x j))) y
      exact (c.dΦ _ _).comp_sub_const y (x j)
    --> h : ¬∃ j ∈ s, ∀ k ∈ s.erase j, x k < x j
    · simpa [c.st_none h, c.f0] using hasDerivAt_const y (0 : Z)

theorem st_mem (x : Fin N → ℝ) (n : ℕ) : ∀ (s : Finset (Fin N)) (y : ℝ), (∀ k ∈ s, x k < y) → c.st n s x y ∈ c.Ω := by
  induction n with
  --> ⊢ ∀ (s : Finset (Fin N)) (y : ℝ), (∀ k ∈ s, x k < y) → c.st 0 s x y ∈ c.Ω
  | zero => exact fun _ _ _ => c.m0
  | succ n ih =>
    --> ih : ∀ (s : Finset (Fin N)) (y : ℝ), (∀ k ∈ s, x k < y) → c.st n s x y ∈ c.Ω
    --> ⊢ ∀ (s : Finset (Fin N)) (y : ℝ), (∀ k ∈ s, x k < y) → c.st (n + 1) s x y ∈ c.Ω
    intro s y hy
    --> s : Finset (Fin N);  y : ℝ;  hy : ∀ k ∈ s, x k < y
    by_cases h : ∃ j ∈ s, ∀ k ∈ s.erase j, x k < x j
    --> h : ∃ j ∈ s, ∀ k ∈ s.erase j, x k < x j
    · obtain ⟨j, hj, h⟩ := h
      --> j : Fin N;  hj : j ∈ s;  h : ∀ k ∈ s.erase j, x k < x j
      rw [c.st_max hj h]
      --> ⊢ c.Φ (c.J (kind j) (c.st n (s.erase j) x (x j)), y - x j) ∈ c.Ω
      exact c.mΦ _ (c.mJ _ _ (ih _ _ h)) _ (sub_nonneg.2 (hy j hj).le)
    --> h : ¬∃ j ∈ s, ∀ k ∈ s.erase j, x k < x j
    · rw [c.st_none h]; /-> ⊢ 0 ∈ c.Ω -/ exact c.m0

theorem st_congr (x x' : Fin N → ℝ) (n : ℕ) : ∀ (s : Finset (Fin N)) (y : ℝ), (∀ k ∈ s, x k = x' k) → c.st n s x y = c.st n s x' y := by
  induction n with
  --> ⊢ ∀ (s : Finset (Fin N)) (y : ℝ), (∀ k ∈ s, x k = x' k) → c.st 0 s x y = c.st 0 s x' y
  | zero => exact fun _ _ _ => rfl
  | succ n ih =>
    --> ih : ∀ (s : Finset (Fin N)) (y : ℝ), (∀ k ∈ s, x k = x' k) → c.st n s x y = c.st n s x' y
    --> ⊢ ∀ (s : Finset (Fin N)) (y : ℝ), (∀ k ∈ s, x k = x' k) → c.st (n + 1) s x y = c.st (n + 1) s x' y
    intro s y h
    --> s : Finset (Fin N);  y : ℝ;  h : ∀ k ∈ s, x k = x' k
    simp only [st]
    --> ⊢ (∑ j ∈ s, if ∀ k ∈ s.erase j, x k < x j then c.Φ (c.J (kind j) (c.st n (s.erase j) x (x j)), y - x j) else 0) = ∑ j ∈ s, if ∀ k ∈ s.erase j, x' k < x' j then c.Φ (c.J (kind j) (c.st n (s.erase j) x' (x' j)), y - x' j) else 0
    refine sum_congr rfl fun j hj => ?_
    --> j : Fin N;  hj : j ∈ s  ⊢ (if ∀ k ∈ s.erase j, x k < x j then … else 0) = …
    rw [ih _ _ fun k hk => h k (mem_of_mem_erase hk), h j hj]
    --> ⊢ (if ∀ k ∈ s.erase j, x k < x' j then … else 0) = if ∀ k ∈ s.erase j, x' k < x' j then c.Φ (c.J (kind j) (c.st n (s.erase j) x' (x' j)), y - x' j) else 0
    exact if_congr (forall₂_congr fun k hk => by rw [h k (mem_of_mem_erase hk)]) rfl rfl

theorem meas_lt (i j : Fin N) : Measurable fun x : Fin N → ℝ => x i < x j :=
  measurableSet_setOfPred.1 (measurableSet_lt (measurable_pi_apply i) (measurable_pi_apply j))

theorem st_nice (n : ℕ) : ∀ (s : Finset (Fin N)) (i : Fin N), Nice fun x : Fin N → ℝ => c.st n s x (x i) := by
  induction n with
  --> ⊢ ∀ (s : Finset (Fin N)) (i : Fin N), Nice fun x => c.st 0 s x (x i)
  | zero => exact fun _ _ => nice_cont continuous_const
  | succ n ih =>
    --> ih : ∀ (s : Finset (Fin N)) (i : Fin N), Nice fun x => c.st n s x (x i)
    --> ⊢ ∀ (s : Finset (Fin N)) (i : Fin N), Nice fun x => c.st (n + 1) s x (x i)
    intro s i
    --> s : Finset (Fin N);  i : Fin N
    simp only [st]
    --> ⊢ Nice fun x => ∑ j ∈ s, if ∀ k ∈ s.erase j, x k < x j then c.Φ (c.J (kind j) (c.st n (s.erase j) x (x j)), x i - x j) else 0
    refine nice_sum _ fun j => Nice.ite ?_ (Measurable.forall fun k => measurable_const.imp (meas_lt _ _))
    --> j : Fin N  ⊢ Nice fun x => c.Φ (c.J (kind j) (c.st n (s.erase j) x (x j)), x i - x j)
    exact (nice_cont c.cΦ).comp (((nice_cont (c.cJ _)).comp (ih _ _)).pair (nice_cont (by fun_prop)))

theorem L_insert {s : Finset (Fin N)} {x : Fin N → ℝ} {j : Fin N} (h : ∀ k ∈ s, x k < x j) :
    c.L (insert j s) x (x j) = c.J (kind j) (c.L s x (x j)) := by
  have hj : j ∉ s := fun hj => (h j hj).false
  rw [L, card_insert_of_notMem hj, c.st_max (mem_insert_self j s) (by rwa [erase_insert hj]), erase_insert hj, sub_self, c.Φ0, L]

def LR (s : Finset (Fin N)) (x : Fin N → ℝ) (y : ℝ) : Z × Z :=
  (c.L (s.filter (x · < y)) x y, c.L (s.filter (y < x ·)) (-x) (-y))

theorem LR_mem (s : Finset (Fin N)) (x : Fin N → ℝ) (y : ℝ) : c.LR s x y ∈ c.Ω ×ˢ c.Ω :=
  ⟨c.st_mem _ _ _ _ (by simp), c.st_mem _ _ _ _ (by simp)⟩

def at' (i : Fin N) (x : Fin N → ℝ) : Z × Z := c.LR univ x (x i)

theorem at_nice (i : Fin N) : Nice (c.at' i) :=
  (nice_filter (f := fun s (x : Fin N → ℝ) => c.L s x (x i)) (fun s => c.st_nice _ s i) (fun x k => x k < x i) fun _ => meas_lt _ _).pair
    (nice_filter (f := fun s (x : Fin N → ℝ) => c.L s (-x) (-x i)) (fun s => (c.st_nice s.card s i).comp (nice_cont continuous_neg))
      (fun x k => x i < x k) fun _ => meas_lt _ _)

theorem at_update (i : Fin N) (x : Fin N → ℝ) (y : ℝ) : c.at' i (update x i y) = c.LR (univ.erase i) x y := by
  have h1 : univ.filter (update x i y · < y) = (univ.erase i).filter (x · < y) := by
    ext k; /-> k : Fin N  ⊢ k ∈ {x_1 | update x i y x_1 < y} ↔ k ∈ {x_1 ∈ univ.erase i | x x_1 < y} -/ by_cases h : k = i <;> simp [h]
  have h2 : univ.filter (y < update x i y ·) = (univ.erase i).filter (y < x ·) := by
    ext k; /-> k : Fin N  ⊢ k ∈ {x_1 | y < update x i y x_1} ↔ k ∈ {x_1 ∈ univ.erase i | y < x x_1} -/ by_cases h : k = i <;> simp [h]
  simp only [at', LR, update_self, h1, h2, L]
  --> ⊢ (c.st (#({x_1 ∈ univ.erase i | x x_1 < y})) ({x_1 ∈ univ.erase i | x x_1 < y}) (update x i y) y, c.st (#({x_1 ∈ univ.erase i | y < x x_1})) ({x_1 ∈ univ.erase i | y < x x_1}) (-update x i y) (-y)) = (c.st (#({x_1 ∈ univ.erase i | x x_1 < y})) ({x_1 ∈ univ.erase i | x x_1 < y}) x y, c.st (#({x_1 ∈ univ.erase i | y < x x_1})) ({x_1 ∈ univ.erase i | y < x x_1}) (-x) (-y))
  congr 1 <;> exact c.st_congr _ _ _ _ _ fun k hk => by simp [ne_of_mem_erase (mem_of_mem_filter _ hk)]

theorem cDer {P : Z × Z → ℝ} (hP : ContDiff ℝ 1 P) : Continuous (Der c.f P) := by
  have := c.cf.continuous
  --> this : Continuous c.f
  exact (hP.continuous_fderiv one_ne_zero).clm_apply (by fun_prop)

theorem cJmp {P : Z × Z → ℝ} (hP : ContDiff ℝ 1 P) (σ : Bool) : Continuous (Jmp (c.J σ) P) := by
  have := c.cJ σ
  --> this : Continuous (c.J σ)
  have := hP.continuous
  --> this : Continuous P
  unfold Jmp; /-> ⊢ Continuous fun z => P (c.J σ z.1, z.2) - P (z.1, c.J σ z.2) -/ fun_prop

theorem ftc {P : Z × Z → ℝ} (hP : ContDiff ℝ 1 P) {g g' : ℝ → ℝ} (hg : ∀ y, HasDerivAt g (g' y) y) (cg : Continuous g')
    {s : Finset (Fin N)} {x : Fin N → ℝ} (hx : Set.InjOn x s) {b : ℝ} (hb : ‖x‖ < b) :
    IntervalIntegrable (fun y => g' y * P (c.LR s x y) + g y * Der c.f P (c.LR s x y)) volume (-b) b ∧
    (∫ y in -b..b, (g' y * P (c.LR s x y) + g y * Der c.f P (c.LR s x y))) +
      ∑ j ∈ s, g (x j) * Jmp (c.J (kind j)) P (c.LR s x (x j)) = g b * P (c.LR s x b) - g (-b) * P (c.LR s x (-b)) := by
  have hab : ∀ j ∈ s, -b < x j ∧ x j < b := fun j _ => abs_lt.1 ((norm_le_pi_norm x j).trans_lt hb)
  let z := fun S T y => (c.L S x y, c.L T (-x) (-y))
  have dz : ∀ S T y, HasDerivAt (z S T) (c.f (z S T y).1, -c.f (z S T y).2) y := fun S T y =>
    (c.st_deriv _ _ _ _).prodMk (by simpa [Function.comp_def, z, L] using (c.st_deriv T.card T (-x) (-y)).scomp y (hasDerivAt_neg y))
  have cz : ∀ S T, Continuous (z S T) := fun S T => continuous_iff_continuousAt.2 fun y => (dz S T y).continuousAt
  have cg0 : Continuous g := continuous_iff_continuousAt.2 fun y => (hg y).continuousAt
  obtain ⟨h1, h2⟩ := piecewise_ftc x (-b) s b (fun S T y => g y * P (z S T y))
    (fun S T y => g' y * P (z S T y) + g y * Der c.f P (z S T y))
    (fun S T y => (hg y).mul ((hP.differentiable one_ne_zero _).hasFDerivAt.comp_hasDerivAt y (dz S T y)))
    (fun S T => (cg.mul (hP.continuous.comp (cz S T))).add (cg0.mul ((c.cDer hP).comp (cz S T)))) hx hab
  --> h1 : IntervalIntegrable (fun y => g' y * P (z ({x_1 ∈ s | x x_1 < y}) ({x_1 ∈ s | y < x x_1}) y) + g y * Der c.f P (z ({x_1 ∈ s | x x_1 < y}) ({x_1 ∈ s | y < x x_1}) y)) volume (-b) b
  --> h2 : (∫ (y : ℝ) in -b..b, g' y * P (z ({x_1 ∈ s | x x_1 < y}) ({x_1 ∈ s | y < x x_1}) y) + g y * Der c.f P (z ({x_1 ∈ s | x x_1 < y}) ({x_1 ∈ s | y < x x_1}) y)) + ∑ j ∈ s, (g (x j) * P (z (insert j ({x_1 ∈ s | x x_1 < x j})) ({x_1 ∈ s | x j < x x_1}) (x j)) - g (x j) * P (z ({x_1 ∈ s | x x_1 < x j}) (insert j ({x_1 ∈ s | x j < x x_1})) (x j))) = g b * P (z s ∅ b) - g (-b) * P (z ∅ s (-b))
  refine ⟨h1, Eq.trans ?_ (h2.trans ?_)⟩
  --> ⊢ … = (∫ (y : ℝ) in -b..b, g' y * P (z ({x_1 ∈ s | x x_1 < y}) ({x_1 ∈ s | y < x x_1}) y) + g y * Der c.f P (z ({x_1 ∈ s | x x_1 < y}) ({x_1 ∈ s | y < x x_1}) y)) + ∑ j ∈ s, (g (x j) * P (z (insert j ({x_1 ∈ s | x x_1 < x j})) ({x_1 ∈ s | x j < x x_1}) (x j)) - g (x j) * P (z ({x_1 ∈ s | x x_1 < x j}) (insert j ({x_1 ∈ s | x j < x x_1})) (x j)))
  · congr 1
    --> ⊢ ∑ j ∈ s, g (x j) * Jmp (c.J (kind j)) P (c.LR s x (x j)) = ∑ j ∈ s, (g (x j) * P (z (insert j ({x_1 ∈ s | x x_1 < x j})) ({x_1 ∈ s | x j < x x_1}) (x j)) - g (x j) * P (z ({x_1 ∈ s | x x_1 < x j}) (insert j ({x_1 ∈ s | x j < x x_1})) (x j)))
    refine sum_congr rfl fun j _ => ?_
    --> j : Fin N;  x✝ : j ∈ s
    --> ⊢ g (x j) * Jmp (c.J (kind j)) P (c.LR s x (x j)) = g (x j) * P (z (insert j ({x_1 ∈ s | x x_1 < x j})) ({x_1 ∈ s | x j < x x_1}) (x j)) - g (x j) * P (z ({x_1 ∈ s | x x_1 < x j}) (insert j ({x_1 ∈ s | x j < x x_1})) (x j))
    have := c.L_insert (s := s.filter (x j < x ·)) (x := -x) (j := j) (by simp)
    --> this : c.L (insert j ({x_1 ∈ s | x j < x x_1})) (-x) ((-x) j) = c.J (kind j) (c.L ({x_1 ∈ s | x j < x x_1}) (-x) ((-x) j))
    simp only [Pi.neg_apply] at this
    --> this : c.L … (-x) (-x j) = c.J (kind j) (c.L ({x_1 ∈ s | x j < x x_1}) (-x) (-x j))
    simp only [z, Jmp, LR]
    --> ⊢ g (x j) * (P (c.J (kind j) (c.L ({x_1 ∈ s | x x_1 < x j}) x (x j)), c.L ({x_1 ∈ s | x j < x x_1}) (-x) (-x j)) - P (c.L ({x_1 ∈ s | x x_1 < x j}) x (x j), c.J (kind j) (c.L ({x_1 ∈ s | x j < x x_1}) (-x) (-x j)))) = g (x j) * P (c.L … x (x j), c.L ({x_1 ∈ s | x j < x x_1}) (-x) (-x j)) - g (x j) * P (c.L ({x_1 ∈ s | x x_1 < x j}) x (x j), c.L … (-x) (-x j))
    rw [c.L_insert (by simp), this]; /-> ⊢ … = g (x j) * P (c.J (kind j) (c.L ({x_1 ∈ s | x x_1 < x j}) x (x j)), …) - g (x j) * P (…, c.J (kind j) (c.L ({x_1 ∈ s | x j < x x_1}) (-x) (-x j))) -/ ring
  --> ⊢ g b * P (z s ∅ b) - g (-b) * P (z ∅ s (-b)) = g b * P (c.LR s x b) - g (-b) * P (c.LR s x (-b))
  · simp only [z, LR]
    --> ⊢ g b * P (c.L s x b, c.L ∅ (-x) (-b)) - g (-b) * P (c.L ∅ x (-b), c.L s (-x) (- -b)) = g b * P (c.L ({x_1 ∈ s | x x_1 < b}) x b, c.L ({x_1 ∈ s | b < x x_1}) (-x) (-b)) - g (-b) * P (c.L ({x_1 ∈ s | x x_1 < -b}) x (-b), c.L ({x_1 ∈ s | -b < x x_1}) (-x) (- -b))
    rw [filter_true_of_mem fun j hj => (hab j hj).2, filter_true_of_mem fun j hj => (hab j hj).1,
      filter_false_of_mem fun j hj => (hab j hj).2.not_gt, filter_false_of_mem fun j hj => (hab j hj).1.not_gt]

theorem telescope : ∃ C : ℝ, ∀ (N : ℕ) (x : Fin N → ℝ), Injective x → ∑ i, Jmp (c.J (kind i)) c.W (c.at' i x) ≤ C := by
  obtain ⟨C, hC⟩ := (nice_cont c.cW.continuous).2 c.r
  --> C : ℝ;  hC : ∀ (x : Z × Z), ‖x‖ ≤ c.r → ‖c.W x‖ ≤ C
  refine ⟨2 * C, fun N x hx => ?_⟩
  --> N : ℕ;  x : Fin N → ℝ;  hx : Injective x  ⊢ ∑ i, Jmp (c.J (kind i)) c.W (c.at' i x) ≤ 2 * C
  have hb : ∀ y, |c.W (c.LR univ x y)| ≤ C := fun y =>
    hC _ (max_le (c.hr _ (c.LR_mem univ x y).1) (c.hr _ (c.LR_mem univ x y).2))
  have h := (c.ftc c.cW (fun y => hasDerivAt_const y 1) continuous_const (s := univ) hx.injOn (lt_add_one ‖x‖)).2
  --> h : (∫ (y : ℝ) in -(‖x‖ + 1)..‖x‖ + 1, 0 * c.W (c.LR univ x y) + 1 * Der c.f c.W (c.LR univ x y)) + ∑ j, 1 * Jmp (c.J (kind j)) c.W (c.LR univ x (x j)) = 1 * c.W (c.LR univ x (‖x‖ + 1)) - 1 * c.W (c.LR univ x (-(‖x‖ + 1)))
  simp only [zero_mul, one_mul, zero_add] at h
  --> h : (∫ (y : ℝ) in -(‖x‖ + 1)..‖x‖ + 1, Der c.f c.W (c.LR univ x y)) + ∑ x_1, Jmp (c.J (kind x_1)) c.W (c.LR univ x (x x_1)) = c.W (c.LR univ x (‖x‖ + 1)) - c.W (c.LR univ x (-(‖x‖ + 1)))
  have : 0 ≤ ∫ y in -(‖x‖ + 1)..‖x‖ + 1, Der c.f c.W (c.LR univ x y) :=
    intervalIntegral.integral_nonneg (by linarith [norm_nonneg x]) fun y _ => c.h0 _ (c.LR_mem _ _ _)
  simp only [at']
  --> ⊢ ∑ i, Jmp (c.J (kind i)) c.W (c.LR univ x (x i)) ≤ 2 * C
  linarith [abs_le.1 (hb (‖x‖ + 1)), abs_le.1 (hb (-(‖x‖ + 1)))]

variable {ψ : (Fin N → ℝ) → ℝ} {r : ℝ}

def bulk (ψ : (Fin N → ℝ) → ℝ) (i : Fin N) (x : Fin N → ℝ) : ℝ :=
  2 * ψ x * fderiv ℝ ψ x (Pi.single i 1) * c.F (kind i) (c.at' i x) + ψ x ^ 2 * Der c.f (c.F (kind i)) (c.at' i x)

def edge (ψ : (Fin N → ℝ) → ℝ) (i j : Fin N) (x : Fin N → ℝ) : ℝ :=
  ψ x ^ 2 * Jmp (c.J (kind j)) (c.F (kind i)) (c.at' i x)

theorem cpartial (hψ : ContDiff ℝ 1 ψ) (i : Fin N) : Continuous fun x => fderiv ℝ ψ x (Pi.single i 1) :=
  (hψ.continuous_fderiv one_ne_zero).clm_apply continuous_const

theorem bulk_int (hψ : ContDiff ℝ 1 ψ) (hr : ∀ x, ψ x ≠ 0 → ‖x‖ ≤ r) (i : Fin N) : Integrable (c.bulk ψ i) := by
  refine Nice.integrable ?_ _ r fun x hx => hr x fun h => hx (by simp [bulk, h])
  --> ⊢ Nice (c.bulk ψ i)
  exact ((nice_cont ((continuous_const.mul hψ.continuous).mul (cpartial hψ i))).mul ((nice_cont (c.cF _).continuous).comp (c.at_nice i))).add
    ((nice_cont (hψ.continuous.pow 2)).mul ((nice_cont (c.cDer (c.cF _))).comp (c.at_nice i)))

theorem edge_int (hψ : ContDiff ℝ 1 ψ) (hr : ∀ x, ψ x ≠ 0 → ‖x‖ ≤ r) (a b i j : Fin N) : Integrable (CI a b (c.edge ψ i j)) :=
  CI_integrable a b ((nice_cont (hψ.continuous.pow 2)).mul ((nice_cont (c.cJmp (c.cF _) _)).comp (c.at_nice i))) r
    fun x hx => hr x fun h => hx (by simp [edge, h])

theorem parts (hψ : ContDiff ℝ 1 ψ) (hr : ∀ x, ψ x ≠ 0 → ‖x‖ ≤ r) (i : Fin N) :
    (∫ x, c.bulk ψ i x) + ∑ j ∈ univ.erase i, ∫ x, CI i j (c.edge ψ i j) x = 0 := by
  have i2 := integrable_finsetSum (univ.erase i) fun j _ => c.edge_int hψ hr i j i j
  --> i2 : Integrable (fun a => ∑ i_1 ∈ univ.erase i, CI i i_1 (c.edge ψ i i_1) a) volume
  rw [← integral_finsetSum _ fun j _ => c.edge_int hψ hr i j i j, ← integral_add (c.bulk_int hψ hr i) i2]
  --> ⊢ ∫ (a : Fin N → ℝ), c.bulk ψ i a + ∑ i_1 ∈ univ.erase i, CI i i_1 (c.edge ψ i i_1) a = 0
  refine integral_lines i ((c.bulk_int hψ hr i).add i2) fun x hx => ?_
  --> x : Fin N → ℝ;  hx : Set.InjOn x ↑(univ.erase i)
  --> ⊢ ∫ (y : ℝ), c.bulk ψ i (update x i y) + ∑ i_1 ∈ univ.erase i, CI i i_1 (c.edge ψ i i_1) (update x i y) = 0
  obtain ⟨b, hb1, hb2⟩ : ∃ b, ‖x‖ < b ∧ r < b := ⟨max ‖x‖ r + 1, by grind, by grind⟩
  have hz : ∀ y, b ≤ |y| → ψ (update x i y) = 0 := fun y hy => by
    --> y : ℝ;  hy : b ≤ |y|  ⊢ ψ (update x i y) = 0
    by_contra h
    --> h : ¬ψ (update x i y) = 0  ⊢ False
    have := (norm_le_pi_norm _ i).trans (hr _ h)
    --> this : ‖update x i y i‖ ≤ r
    simp at this; /-> this : |y| ≤ r -/ linarith
  have cu : Continuous fun y : ℝ => update x i y := by fun_prop
  obtain ⟨h1, h2⟩ := c.ftc (c.cF (kind i)) (g := fun y => ψ (update x i y) ^ 2)
    (g' := fun y => 2 * ψ (update x i y) * fderiv ℝ ψ (update x i y) (Pi.single i 1))
    (fun y => by simpa using ((hψ.differentiable one_ne_zero _).hasFDerivAt.comp_hasDerivAt y (hasDerivAt_update x i y)).fun_pow 2)
    (((continuous_const.mul hψ.continuous).mul (cpartial hψ i)).comp cu) hx hb1
  --> h1 : IntervalIntegrable (fun y => 2 * ψ (update x i y) * (fderiv ℝ ψ (update x i y)) (Pi.single i 1) * c.F (kind i) (c.LR (univ.erase i) x y) + ψ (update x i y) ^ 2 * Der c.f (c.F (kind i)) (c.LR (univ.erase i) x y)) volume (-b) b
  simp only [← at_update] at h1 h2
  --> h1 : IntervalIntegrable (fun y => … * c.F (kind i) (c.at' i (update x i y)) + ψ (update x i y) ^ 2 * Der c.f (c.F (kind i)) (c.at' i (update x i y))) volume (-b) b
  have hs : support (fun y => c.bulk ψ i (update x i y)) ⊆ Set.Ioc (-b) b := fun y hy =>
    Set.Ioo_subset_Ioc_self (abs_lt.1 (not_le.1 fun h => hy (by simp [bulk, hz y h])))
  have e2 : ∀ y, ∑ j ∈ univ.erase i, CI i j (c.edge ψ i j) (update x i y) =
      (Set.Icc (0 : ℝ) 1).indicator (fun _ => ∑ j ∈ univ.erase i, c.edge ψ i j (update x i (x j))) y := fun y => by
    --> y : ℝ
    --> ⊢ ∑ j ∈ univ.erase i, CI i j (c.edge ψ i j) (update x i y) = (Set.Icc 0 1).indicator (fun x_1 => ∑ j ∈ univ.erase i, c.edge ψ i j (update x i (x j))) y
    simp only [CI, update_self, Set.indicator, update_idem]
    --> ⊢ (∑ j ∈ univ.erase i, if y ∈ Set.Icc 0 1 then c.edge ψ i j (update x i (update x i y j)) else 0) = if y ∈ Set.Icc 0 1 then … else 0
    split_ifs
    --> h✝ : y ∈ Set.Icc 0 1  ⊢ ∑ x_1 ∈ univ.erase i, c.edge ψ i x_1 (update x i (update x i y x_1)) = …
    · exact sum_congr rfl fun j hj => by rw [update_of_ne (ne_of_mem_erase hj)]
    --> h✝ : y ∉ Set.Icc 0 1  ⊢ ∑ x ∈ univ.erase i, 0 = 0
    · simp
  --> e2 : ∀ (y : ℝ), ∑ j ∈ univ.erase i, CI i j (c.edge ψ i j) (update x i y) = (Set.Icc 0 1).indicator (fun x_1 => ∑ j ∈ univ.erase i, c.edge ψ i j (update x i (x j))) y
  simp only [e2]
  --> ⊢ ∫ (y : ℝ), c.bulk ψ i (update x i y) + (Set.Icc 0 1).indicator (fun x_1 => ∑ j ∈ univ.erase i, c.edge ψ i j (update x i (x j))) y = 0
  rw [integral_add ((integrableOn_iff_integrable_of_support_subset hs).1 h1.1)
    ((integrable_indicator_iff measurableSet_Icc).2 (by simp)), ← intervalIntegral.integral_eq_integral_of_support_subset hs,
    integral_indicator_const _ measurableSet_Icc, show volume.real (Set.Icc (0 : ℝ) 1) = 1 by simp, one_smul]
  --> ⊢ (∫ (x_1 : ℝ) in -b..b, c.bulk ψ i (update x i x_1)) + ∑ j ∈ univ.erase i, c.edge ψ i j (update x i (x j)) = 0
  refine h2.trans ?_
  --> ⊢ ψ (update x i b) ^ 2 * c.F (kind i) (c.at' i (update x i b)) - ψ (update x i (-b)) ^ 2 * c.F (kind i) (c.at' i (update x i (-b))) = 0
  simp [hz b (le_abs_self b), hz (-b) (by simpa using le_abs_self b)]

theorem sum_pairs (a : Fin N → Fin N → ℝ) : ∑ i, ∑ j ∈ univ.erase i, a i j = ∑ i, ∑ j ∈ Iio i, (a i j + a j i) := by
  simp only [sum_add_distrib]
  --> ⊢ ∑ i, ∑ j ∈ univ.erase i, a i j = ∑ x, ∑ x_1 < x, a x x_1 + ∑ x, ∑ x_1 < x, a x_1 x
  rw [sum_comm' (s := univ) (t := fun i => Iio i) (t' := univ) (s' := fun j => Ioi j) (f := fun i j => a j i) (by simp), ← sum_add_distrib]
  --> ⊢ ∑ i, ∑ j ∈ univ.erase i, a i j = ∑ x, (∑ x_1 < x, a x x_1 + ∑ x_1 > x, a x x_1)
  refine sum_congr rfl fun i _ => ?_
  --> i : Fin N;  x✝ : i ∈ univ  ⊢ ∑ j ∈ univ.erase i, a i j = ∑ x < i, a i x + ∑ x > i, a i x
  rw [← sum_union (disjoint_Ioi_Iio i).symm]
  --> ⊢ ∑ j ∈ univ.erase i, a i j = ∑ x ∈ Iio i ∪ Ioi i, a i x
  congr 1; ext j; /-> j : Fin N  ⊢ j ∈ univ.erase i ↔ j ∈ Iio i ∪ Ioi i -/ simp

set_option maxHeartbeats 1000000 in
theorem energy_ge (c : Cert Z e) : ∃ C : ℝ, ∀ (N : ℕ) ψ, IsState N ψ → N * e - C ≤ energy ψ := by
  obtain ⟨C, hC⟩ := c.telescope
  --> C : ℝ;  hC : ∀ (N : ℕ) (x : Fin N → ℝ), Injective x → ∑ i, Jmp (c.J (kind i)) c.W (c.at' i x) ≤ C
  refine ⟨C, fun N ψ ⟨hs, hc, _, h1⟩ => ?_⟩
  --> N : ℕ;  ψ : (Fin N → ℝ) → ℝ;  x✝ : IsState N ψ;  hs : ContDiff ℝ (↑⊤) ψ;  hc : HasCompactSupport ψ
  --> left✝ : ∀ (i j : Fin N), ↑i % 2 = ↑j % 2 → ∀ (x : Fin N → ℝ), ψ (x ∘ ⇑(Equiv.swap i j)) = ψ x
  --> h1 : ∫ (x : Fin N → ℝ), ψ x ^ 2 = 1
  have hψ : ContDiff ℝ 1 ψ := hs.of_le (by simp)
  obtain ⟨r, hr⟩ : ∃ r, ∀ x, ψ x ≠ 0 → ‖x‖ ≤ r := by
    obtain ⟨r, hr⟩ := hc.isCompact.isBounded.exists_norm_le
    --> r : ℝ;  hr : ∀ x ∈ tsupport ψ, ‖x‖ ≤ r
    exact ⟨r, fun x hx => hr x (subset_tsupport _ hx)⟩
  have i0 : Integrable fun x => ψ x ^ 2 := integrable_of_integral_eq_one h1
  have i1 : Integrable fun x => ∑ i, fderiv ℝ ψ x (Pi.single i 1) ^ 2 := by
    refine integrable_finsetSum _ fun i _ => ?_
    --> i : Fin N;  x✝ : i ∈ univ  ⊢ Integrable (fun x => (fderiv ℝ ψ x) (Pi.single i 1) ^ 2) volume
    have h2 := (hc.fderiv_apply ℝ (Pi.single i 1)).comp_left (g := fun t : ℝ => t ^ 2) (by simp)
    --> h2 : HasCompactSupport ((fun t => t ^ 2) ∘ fun x => (fderiv ℝ ψ x) (Pi.single i 1))
    exact Continuous.integrable_of_hasCompactSupport ((cpartial hψ i).pow 2) h2
  have i2 := integrable_finsetSum univ fun i _ => c.bulk_int hψ hr i
  --> i2 : Integrable (fun a => ∑ i, c.bulk ψ i a) volume
  have k1 : ∫ x, (2 * (N * e - C) * ψ x ^ 2 + ∑ i, c.bulk ψ i x) ≤ ∫ x, ∑ i, fderiv ℝ ψ x (Pi.single i 1) ^ 2 := by
    refine integral_mono_ae ((i0.const_mul _).add i2) i1 ?_
    --> ⊢ (fun x => …) ≤ᵐ[volume] fun x => …
    filter_upwards [ae_inj N] with x hx
    --> x : Fin N → ℝ;  hx : Injective x
    --> ⊢ 2 * (↑N * e - C) * ψ x ^ 2 + ∑ i, c.bulk ψ i x ≤ ∑ i, (fderiv ℝ ψ x) (Pi.single i 1) ^ 2
    have : ∑ i, (c.bulk ψ i x + 2 * ψ x ^ 2 * (e - Jmp (c.J (kind i)) c.W (c.at' i x))) ≤ ∑ i, fderiv ℝ ψ x (Pi.single i 1) ^ 2 := by
      refine sum_le_sum fun i _ => ?_
      --> i : Fin N;  x✝ : i ∈ univ
      --> ⊢ c.bulk ψ i x + 2 * ψ x ^ 2 * (e - Jmp (c.J (kind i)) c.W (c.at' i x)) ≤ (fderiv ℝ ψ x) (Pi.single i 1) ^ 2
      have := mul_le_mul_of_nonneg_left (c.h1 (kind i) (c.at' i x) (c.LR_mem _ _ _)) (sq_nonneg (ψ x))
      --> this : ψ x ^ 2 * (e + (Der c.f (c.F (kind i)) (c.at' i x) + c.F (kind i) (c.at' i x) ^ 2) / 2) ≤ ψ x ^ 2 * Jmp (c.J (kind i)) c.W (c.at' i x)
      unfold bulk
      --> ⊢ 2 * ψ x * (fderiv ℝ ψ x) (Pi.single i 1) * c.F (kind i) (c.at' i x) + ψ x ^ 2 * Der c.f (c.F (kind i)) (c.at' i x) + … ≤ (fderiv ℝ ψ x) (Pi.single i 1) ^ 2
      linarith [sq_nonneg (fderiv ℝ ψ x (Pi.single i 1) - ψ x * c.F (kind i) (c.at' i x))]
    rw [sum_add_distrib, ← mul_sum, sum_sub_distrib, sum_const, card_univ, Fintype.card_fin, nsmul_eq_mul] at this
    --> this : ∑ x_1, c.bulk ψ x_1 x + 2 * ψ x ^ 2 * (↑N * e - ∑ x_1, Jmp (c.J (kind x_1)) c.W (c.at' x_1 x)) ≤ …
    linarith [mul_le_mul_of_nonneg_left (hC N x hx) (sq_nonneg (ψ x))]
  rw [integral_add (i0.const_mul _) i2, integral_const_mul, h1, integral_finsetSum _ fun i _ => c.bulk_int hψ hr i] at k1
  --> k1 : 2 * (↑N * e - C) * 1 + ∑ i, ∫ (a : Fin N → ℝ), c.bulk ψ i a ≤ …
  have k2 := sum_eq_zero (s := univ) fun i _ => c.parts hψ hr i
  --> k2 : ∑ x, ((∫ (x_1 : Fin N → ℝ), c.bulk ψ x x_1) + ∑ j ∈ univ.erase x, ∫ (x_1 : Fin N → ℝ), CI x j (c.edge ψ x j) x_1) = 0
  rw [sum_add_distrib, sum_pairs] at k2
  --> k2 : (∑ x, ∫ (x_1 : Fin N → ℝ), c.bulk ψ x x_1) + ∑ i, ∑ j < i, ((∫ (x : Fin N → ℝ), CI i j (c.edge ψ i j) x) + ∫ (x : Fin N → ℝ), CI j i (c.edge ψ j i) x) = 0
  have k3 : ∑ i, ∑ j ∈ Iio i, ((∫ x, CI i j (c.edge ψ i j) x) + ∫ x, CI j i (c.edge ψ j i) x) ≤
      ∑ i : Fin N, ∑ j ∈ Iio i, 2 * ((if i.val % 2 = j.val % 2 then repulsion else -1) * contact ψ i j) := by
    refine sum_le_sum fun i _ => sum_le_sum fun j _ => ?_
    --> i : Fin N;  x✝¹ : i ∈ univ;  j : Fin N;  x✝ : j ∈ Iio i
    --> ⊢ (∫ (x : Fin N → ℝ), CI i j (c.edge ψ i j) x) + ∫ (x : Fin N → ℝ), CI j i (c.edge ψ j i) x ≤ 2 * ((if ↑i % 2 = ↑j % 2 then repulsion else -1) * contact ψ i j)
    rw [CI_symm (i := i) (j := j), ← integral_add (c.edge_int hψ hr _ _ _ _) (c.edge_int hψ hr _ _ _ _), contact_eq, ← mul_assoc, ← integral_const_mul]
    --> ⊢ ∫ (a : Fin N → ℝ), CI i j (c.edge ψ i j) a + CI i j (c.edge ψ j i) a ≤ ∫ (a : Fin N → ℝ), (2 * if ↑i % 2 = ↑j % 2 then repulsion else -1) * CI i j (fun x => ψ x ^ 2) a
    refine integral_mono ((c.edge_int hψ hr _ _ _ _).add (c.edge_int hψ hr _ _ _ _))
      ((CI_integrable i j (nice_cont (hψ.continuous.pow 2)) r fun x hx => hr x fun h => hx (by simp [h])).const_mul _) fun x => ?_
    --> x : Fin N → ℝ  ⊢ CI i j (c.edge ψ i j) x + CI i j (c.edge ψ j i) x ≤ … * CI i j (fun x => ψ x ^ 2) x
    have hk : (kind i = kind j) ↔ i.val % 2 = j.val % 2 := by simp only [kind, decide_eq_decide]; /-> ⊢ (↑i % 2 = 0 ↔ ↑j % 2 = 0) ↔ ↑i % 2 = ↑j % 2 -/ omega
    have := mul_le_mul_of_nonneg_left (c.h2 (kind i) (kind j) (c.at' i (update x i (x j))) (c.LR_mem _ _ _)) (sq_nonneg (ψ (update x i (x j))))
    --> this : ψ (update x i (x j)) ^ 2 * ((Jmp (c.J (kind j)) (c.F (kind i)) (c.at' i (update x i (x j))) + Jmp (c.J (kind i)) (c.F (kind j)) (c.at' i (update x i (x j)))) / 2) ≤ ψ (update x i (x j)) ^ 2 * if kind i = kind j then repulsion else -1
    have he : c.at' j (update x i (x j)) = c.at' i (update x i (x j)) := by simp [at', update_apply]
    simp only [hk] at this
    --> this : … ≤ ψ (update x i (x j)) ^ 2 * if ↑i % 2 = ↑j % 2 then repulsion else -1
    by_cases hx : x i ∈ Set.Icc 0 1
    --> hx : x i ∈ Set.Icc 0 1
    · simp only [CI, if_pos hx, edge, he]; /-> ⊢ ψ (update x i (x j)) ^ 2 * Jmp (c.J (kind j)) (c.F (kind i)) (c.at' i (update x i (x j))) + ψ (update x i (x j)) ^ 2 * Jmp (c.J (kind i)) (c.F (kind j)) (c.at' i (update x i (x j))) ≤ … * ψ (update x i (x j)) ^ 2 -/ linarith
    --> hx : x i ∉ Set.Icc 0 1
    · simp only [CI, if_neg hx]; /-> ⊢ 0 + 0 ≤ (2 * if ↑i % 2 = ↑j % 2 then repulsion else -1) * 0 -/ simp
  simp only [← mul_sum] at k3
  --> k3 : … ≤ 2 * ∑ i, ∑ i_1 < i, (if ↑i % 2 = ↑i_1 % 2 then repulsion else -1) * contact ψ i i_1
  unfold energy kinetic
  --> ⊢ ↑N * e - C ≤ (1 / 2 * ∫ (x : Fin N → ℝ), ∑ i, (fderiv ℝ ψ x) (Pi.single i 1) ^ 2) + ∑ i, ∑ j < i, (if ↑i % 2 = ↑j % 2 then repulsion else -1) * contact ψ i j
  linarith

theorem claim (c : Cert Z e) {b : ℝ} (hb : b < e) : Claim b := by
  obtain ⟨C, hC⟩ := c.energy_ge
  --> C : ℝ;  hC : ∀ (N : ℕ) (ψ : (Fin N → ℝ) → ℝ), IsState N ψ → ↑N * e - C ≤ energy ψ
  filter_upwards [tendsto_natCast_atTop_atTop.eventually_ge_atTop (C / (2 * (e - b)))] with n hn ψ hψ
  --> n : ℕ;  hn : C / (2 * (e - b)) ≤ ↑n;  ψ : (Fin (2 * n) → ℝ) → ℝ;  hψ : IsState (2 * n) ψ
  --> ⊢ 2 * ↑n * b ≤ energy ψ
  have := hC _ ψ hψ
  --> this : ↑(2 * n) * e - C ≤ energy ψ
  rw [div_le_iff₀ (by linarith)] at hn
  --> hn : C ≤ ↑n * (2 * (e - b))
  push_cast at this
  --> this : 2 * ↑n * e - C ≤ energy ψ
  linarith
end Cert

theorem exists_flow (f : Z → Z) (hf : ContDiff ℝ 1 f) (hc : HasCompactSupport f) :
    ∃ Φ : Z × ℝ → Z, Continuous Φ ∧ (∀ z, Φ (z, 0) = z) ∧ ∀ z t, HasDerivAt (fun t => Φ (z, t)) (f (Φ (z, t))) t := by
  obtain ⟨K, hK⟩ := hf.lipschitzWith_of_hasCompactSupport hc one_ne_zero
  --> K : NNReal;  hK : LipschitzWith K f
  obtain ⟨L, hL⟩ := hf.continuous.bounded_above_of_compact_support hc
  --> L : ℝ;  hL : ∀ (x : Z), ‖f x‖ ≤ L
  lift L to NNReal using (norm_nonneg _).trans (hL 0)
  --> L : NNReal;  hL : ∀ (x : Z), ‖f x‖ ≤ ↑L
  have loc : ∀ n : NNReal, ∃ α : Z × ℝ → Z, ∀ (z : Z) (t : ℝ), ‖z‖ < n → |t| < n →
      ContinuousAt α (z, t) ∧ α (z, 0) = z ∧ HasDerivAt (fun t => α (z, t)) (f (α (z, t))) t := by
    intro n
    --> n : NNReal
    obtain ⟨α, h1, h2⟩ := (IsPicardLindelof.of_time_independent (f := f) (tmin := -n) (tmax := n) (t₀ := ⟨0, by simp⟩) (x₀ := 0)
      (a := L * n + n) (r := n) (fun x _ => hL x) hK.lipschitzOnWith (by simp)).exists_forall_mem_closedBall_eq_hasDerivWithinAt_continuousOn
    --> α : Z × ℝ → Z
    --> h1 : ∀ x ∈ Metric.closedBall 0 ↑n, α (x, ↑⟨0, ⋯⟩) = x ∧ ∀ t ∈ Set.Icc (-↑n) ↑n, HasDerivWithinAt (fun x_1 => α (x, x_1)) (f (α (x, t))) (Set.Icc (-↑n) ↑n) t
    --> h2 : ContinuousOn α (Metric.closedBall 0 ↑n ×ˢ Set.Icc (-↑n) ↑n)
    refine ⟨α, fun z t hz ht => ?_⟩
    --> z : Z;  t : ℝ;  hz : ‖z‖ < ↑n;  ht : |t| < ↑n
    have n1 := Icc_mem_nhds (abs_lt.1 ht).1 (abs_lt.1 ht).2
    --> n1 : Set.Icc (-↑n) ↑n ∈ nhds t
    have n2 : Metric.closedBall (0 : Z) n ∈ nhds z := Metric.closedBall_mem_nhds_of_mem (by simpa using hz)
    have := h1 z (mem_of_mem_nhds n2)
    --> this : α (z, ↑⟨0, ⋯⟩) = z ∧ ∀ t ∈ Set.Icc (-↑n) ↑n, HasDerivWithinAt (fun x => α (z, x)) (f (α (z, t))) (Set.Icc (-↑n) ↑n) t
    exact ⟨h2.continuousAt (prod_mem_nhds n2 n1), this.1, (this.2 t (mem_of_mem_nhds n1)).hasDerivAt n1⟩
  choose α hα using loc
  --> α : NNReal → Z × ℝ → Z
  --> hα : ∀ (n : NNReal) (z : Z) (t : ℝ), ‖z‖ < ↑n → |t| < ↑n → ContinuousAt (α n) (z, t) ∧ α n (z, 0) = z ∧ HasDerivAt (fun t => α n (z, t)) (f (α n (z, t))) t
  have same : ∀ (n m : NNReal) (p : Z × ℝ), ‖p‖ < n → ‖p‖ < m → α n p = α m p := by
    rintro n m ⟨z, t⟩ hn hm
    --> n m : NNReal;  z : Z;  t : ℝ;  hn : ‖(z, t)‖ < ↑n;  hm : ‖(z, t)‖ < ↑m  ⊢ α n (z, t) = α m (z, t)
    simp only [Prod.norm_def, max_lt_iff, Real.norm_eq_abs] at hn hm
    --> hn : ‖z‖ < ↑n ∧ |t| < ↑n;  hm : ‖z‖ < ↑m ∧ |t| < ↑m
    have ht := lt_min hn.2 hm.2
    --> ht : |t| < min ↑n ↑m
    refine ODE_solution_unique_of_mem_Ioo (v := fun _ => f) (s := fun _ => Set.univ) (f := fun t => α n (z, t)) (g := fun t => α m (z, t))
      (a := -min (n : ℝ) m) (b := min (n : ℝ) m) (t₀ := 0) (fun _ _ => hK.lipschitzOnWith)
      (abs_lt.1 (lt_of_le_of_lt (by simp) ht)) (fun s hs => ⟨(hα n z s hn.1 (lt_min_iff.1 (abs_lt.2 hs)).1).2.2, trivial⟩)
      (fun s hs => ⟨(hα m z s hm.1 (lt_min_iff.1 (abs_lt.2 hs)).2).2.2, trivial⟩) ?_ (abs_lt.1 ht)
    --> ⊢ α n (z, 0) = α m (z, 0)
    exact (hα n z t hn.1 hn.2).2.1.trans (hα m z t hm.1 hm.2).2.1.symm
  have ev : ∀ p : Z × ℝ, (fun q => α (‖q‖₊ + 1) q) =ᶠ[nhds p] α (‖p‖₊ + 1) := fun p => by
    --> p : Z × ℝ  ⊢ (fun q => α (‖q‖₊ + 1) q) =ᶠ[nhds p] α (‖p‖₊ + 1)
    filter_upwards [continuous_norm.continuousAt.eventually (gt_mem_nhds (lt_add_one ‖p‖))] with q hq
    --> q : Z × ℝ;  hq : ‖q‖ < ‖p‖ + 1  ⊢ α (‖q‖₊ + 1) q = α (‖p‖₊ + 1) q
    exact same _ _ q (by simp) hq
  have h := fun (z : Z) (t : ℝ) => hα (‖(z, t)‖₊ + 1) z t ((norm_fst_le (z, t)).trans_lt (lt_add_one _)) ((norm_snd_le (z, t)).trans_lt (lt_add_one _))
  --> h : ∀ (z : Z) (t : ℝ), ContinuousAt (α (‖(z, t)‖₊ + 1)) (z, t) ∧ α (‖(z, t)‖₊ + 1) (z, 0) = z ∧ HasDerivAt (fun t_1 => α (‖(z, t)‖₊ + 1) (z, t_1)) (f (α (‖(z, t)‖₊ + 1) (z, t))) t
  refine ⟨fun q => α (‖q‖₊ + 1) q, continuous_iff_continuousAt.2 fun p => (h p.1 p.2).1.congr (ev p).symm, fun z => (h z 0).2.1, fun z t => ?_⟩
  --> z : Z;  t : ℝ
  --> ⊢ HasDerivAt (fun t => (fun q => α (‖q‖₊ + 1) q) (z, t)) (f ((fun q => α (‖q‖₊ + 1) q) (z, t))) t
  exact (h z t).2.2.congr_of_eventuallyEq ((ev (z, t)).comp_tendsto (Continuous.tendsto (f := fun t : ℝ => (z, t)) (by fun_prop) t))

theorem stays_nonpos {u u' : ℝ → ℝ} (hd : ∀ t, HasDerivAt u (u' t) t) (h0 : u 0 ≤ 0) (h : ∀ t, 0 ≤ t → 0 < u t → u' t ≤ 0)
    {t : ℝ} (ht : 0 ≤ t) : u t ≤ 0 := by
  refine le_of_forall_pos_le_add fun ε hε => ?_
  --> ε : ℝ;  hε : 0 < ε  ⊢ u t ≤ 0 + ε
  have hδ : 0 < ε / (t + 1) := by positivity
  have := image_le_of_deriv_right_lt_deriv_boundary (f := u) (f' := u') (a := 0) (b := t) (B := fun s => ε / (t + 1) * (s + 1)) (B' := fun _ => ε / (t + 1))
    (fun s _ => (hd s).continuousAt.continuousWithinAt) (fun s _ => (hd s).hasDerivWithinAt) (by linarith)
    (fun s => by simpa using ((hasDerivAt_id s).add_const 1).const_mul (ε / (t + 1)))
    (fun s hs he => (h s hs.1 (by rw [he]; have := hs.1; positivity)).trans_lt hδ) ⟨ht, le_rfl⟩
  --> this : u t ≤ ε / (t + 1) * (t + 1)
  rwa [div_mul_cancel₀ _ (by positivity), ← zero_add ε] at this

/-- `Ω` is cut out by functions `u k`, of which each can't grow past 0 while the earlier ones are below 0. -/
theorem Local.claim {e : ℝ} (c : Local Z e) (K : ℕ) (u : ℕ → Z → ℝ) (hΩ : ∀ z, z ∈ c.Ω ↔ ∀ k < K, u k z ≤ 0)
    (du : ∀ k, Differentiable ℝ (u k)) (hu : ∀ k < K, ∀ z, (∀ j < k, u j z ≤ 0) → 0 < u k z → fderiv ℝ (u k) z (c.f z) ≤ 0)
    {b : ℝ} (hb : b < e) : Claim b := by
  let χ : ContDiffBump (0 : Z) := ⟨|c.r| + 1, |c.r| + 2, by positivity, by linarith⟩
  have cf : ContDiff ℝ 1 fun z => χ z • c.f z := (χ.contDiff (n := 1)).smul c.cf
  obtain ⟨Φ, cΦ, Φ0, dΦ⟩ := exists_flow _ cf χ.hasCompactSupport.smul_right
  --> Φ : Z × ℝ → Z;  cΦ : Continuous Φ;  Φ0 : ∀ (z : Z), Φ (z, 0) = z
  --> dΦ : ∀ (z : Z) (t : ℝ), HasDerivAt (fun t => Φ (z, t)) (↑χ (Φ (z, t)) • c.f (Φ (z, t))) t
  have h1 : ∀ z ∈ c.Ω, χ z = 1 := fun z hz => χ.one_of_mem_closedBall (by
    --> z : Z;  hz : z ∈ c.Ω  ⊢ z ∈ Metric.closedBall 0 χ.rIn
    simp only [Metric.mem_closedBall, dist_zero_right, χ]; /-> ⊢ ‖z‖ ≤ |c.r| + 1 -/ linarith [c.hr z hz, le_abs_self c.r])
  have hD : ∀ P, ∀ z ∈ c.Ω ×ˢ c.Ω, Der (fun z => χ z • c.f z) P z = Der c.f P z := fun P z hz => by
    --> P : Z × Z → ℝ;  z : Z × Z;  hz : z ∈ c.Ω ×ˢ c.Ω  ⊢ Der (fun z => ↑χ z • c.f z) P z = Der c.f P z
    simp [Der, h1 _ hz.1, h1 _ hz.2]
  refine Cert.claim (Z := Z) (e := e) { c with
    f := fun z => χ z • c.f z, cf := cf, f0 := by simp [c.f0], Φ := Φ, cΦ := cΦ, Φ0 := Φ0, dΦ := dΦ
    h0 := fun z hz => by rw [hD _ z hz]; /-> z : Z × Z;  hz : z ∈ c.Ω ×ˢ c.Ω  ⊢ 0 ≤ Der c.f c.W z -/ exact c.h0 z hz
    h1 := fun σ z hz => by rw [hD _ z hz]; /-> σ : Bool;  z : Z × Z;  hz : z ∈ c.Ω ×ˢ c.Ω  ⊢ e + (Der c.f (c.F σ) z + c.F σ z ^ 2) / 2 ≤ Jmp (c.J σ) c.W z -/ exact c.h1 σ z hz
    mΦ := ?_ } hb
  --> ⊢ ∀ z ∈ c.Ω, ∀ (t : ℝ), 0 ≤ t → Φ (z, t) ∈ c.Ω
  intro z hz
  --> z : Z;  hz : z ∈ c.Ω
  suffices ∀ k < K, ∀ t, 0 ≤ t → u k (Φ (z, t)) ≤ 0 from fun t ht => (hΩ _).2 fun k hk => this k hk t ht
  --> ⊢ ∀ k < K, ∀ (t : ℝ), 0 ≤ t → u k (Φ (z, t)) ≤ 0
  intro k
  --> k : ℕ  ⊢ k < K → ∀ (t : ℝ), 0 ≤ t → u k (Φ (z, t)) ≤ 0
  induction k using Nat.strong_induction_on with
  | _ k ih =>
    --> ih : ∀ m < k, m < K → ∀ (t : ℝ), 0 ≤ t → u m (Φ (z, t)) ≤ 0
    intro hk t ht
    --> hk : k < K;  t : ℝ;  ht : 0 ≤ t
    refine stays_nonpos (u := fun t => u k (Φ (z, t))) (fun t => (du k _).hasFDerivAt.comp_hasDerivAt t (dΦ z t)) ?_ (fun t ht hp => ?_) ht
    --> ⊢ u k (Φ (z, 0)) ≤ 0
    · simp only [Φ0]; /-> ⊢ u k z ≤ 0 -/ exact (hΩ z).1 hz k hk
    --> ht✝ : 0 ≤ t✝;  hp : 0 < u k (Φ (z, t))
    --> ⊢ (fderiv ℝ (u k) (Φ (z, t))) (↑χ (Φ (z, t)) • c.f (Φ (z, t))) ≤ 0
    · rw [map_smul]
      --> ⊢ ↑χ (Φ (z, t)) • (fderiv ℝ (u k) (Φ (z, t))) (c.f (Φ (z, t))) ≤ 0
      exact mul_nonpos_of_nonneg_of_nonpos χ.nonneg (hu k hk _ (fun j hj => ih j hj (hj.trans hk) t ht) hp)
end LB
end

/-! # One Lipschitz trial function of any composition, with energy below `b` per atom, refutes `Claim b` -/
noncomputable section
namespace UB
open Function Finset Filter Topology
open scoped Convolution

variable {ι κ : Type} [Fintype ι] [DecidableEq ι] [Fintype κ] [DecidableEq κ] {b : ℝ}

def CI (i j : ι) (h : (ι → ℝ) → ℝ) (x : ι → ℝ) : ℝ := if x i ∈ Set.Icc 0 1 then h (update x i (x j)) else 0
def cpl (s t : Bool) : ℝ := (if s = t then repulsion else -1) / 2
def wgt (σ : ι → Bool) (i j : ι) : ℝ := if i = j then 0 else cpl (σ i) (σ j)
def Pot (b : ℝ) (σ : ι → Bool) (ρ : (ι → ℝ) → ℝ) : ℝ :=
  (∑ i, ∑ j, wgt σ i j * ∫ x, CI i j ρ x) - b * Fintype.card ι * ∫ x, ρ x
def pd (φ : (ι → ℝ) → ℝ) (i : ι) (x : ι → ℝ) : ℝ := fderiv ℝ φ x (Pi.single i 1)
def Kin (φ : (ι → ℝ) → ℝ) : ℝ := ∑ i, ∫ x, pd φ i x ^ 2
def Smooth (φ : (ι → ℝ) → ℝ) : Prop := ContDiff ℝ (⊤ : ℕ∞) φ ∧ HasCompactSupport φ
def En (b : ℝ) (σ : ι → Bool) (φ : (ι → ℝ) → ℝ) : ℝ := Kin φ / 2 + Pot b σ fun x => φ x ^ 2
def Bad (b : ℝ) (σ : ι → Bool) : Prop := ∃ φ, Smooth φ ∧ En b σ φ < 0

theorem supp_iff {φ : (ι → ℝ) → ℝ} : HasCompactSupport φ ↔ ∃ r, ∀ x, φ x ≠ 0 → ∀ i, |x i| ≤ r := by
  constructor
  --> ⊢ HasCompactSupport φ → ∃ r, ∀ (x : ι → ℝ), φ x ≠ 0 → ∀ (i : ι), |x i| ≤ r
  · intro hc
    --> hc : HasCompactSupport φ
    obtain ⟨r, hr⟩ := hc.isCompact.isBounded.exists_norm_le
    --> r : ℝ;  hr : ∀ x ∈ tsupport φ, ‖x‖ ≤ r
    exact ⟨r, fun x hx i => (norm_le_pi_norm x i).trans (hr x (subset_tsupport _ hx))⟩
  --> ⊢ (∃ r, ∀ (x : ι → ℝ), φ x ≠ 0 → ∀ (i : ι), |x i| ≤ r) → HasCompactSupport φ
  · rintro ⟨r, hr⟩
    --> r : ℝ;  hr : ∀ (x : ι → ℝ), φ x ≠ 0 → ∀ (i : ι), |x i| ≤ r
    refine HasCompactSupport.of_support_subset_isCompact (isCompact_closedBall 0 |r|) fun x hx => ?_
    --> x : ι → ℝ;  hx : x ∈ support φ  ⊢ x ∈ Metric.closedBall 0 |r|
    simpa using (pi_norm_le_iff_of_nonneg (x := x) (abs_nonneg r)).2 fun i => (hr x hx i).trans (le_abs_self r)

theorem CI_supp {i j : ι} {h : (ι → ℝ) → ℝ} {r : ℝ} (hr : ∀ x, h x ≠ 0 → ∀ i, |x i| ≤ r) (x : ι → ℝ) (hx : CI i j h x ≠ 0) (k : ι) :
    |x k| ≤ max 1 r := by
  obtain ⟨h1, h2⟩ := ite_ne_right_iff.1 hx
  --> h1 : x i ∈ Set.Icc 0 1;  h2 : h (update x i (x j)) ≠ 0
  by_cases hk : k = i
  --> hk : k = i
  · subst hk; /-> hx : CI k j h x ≠ 0;  h1 : x k ∈ Set.Icc 0 1;  h2 : h (update x k (x j)) ≠ 0 -/ exact le_max_of_le_left (by rw [abs_of_nonneg h1.1]; /-> ⊢ x k ≤ 1 -/ exact h1.2)
  --> hk : ¬k = i
  · exact le_max_of_le_right (by simpa [hk] using hr _ h2 k)

theorem CI_bound {i j : ι} {h : (ι → ℝ) → ℝ} {C : ℝ} (hC : ∀ x, |h x| ≤ C) (x : ι → ℝ) : |CI i j h x| ≤ C := by
  unfold CI; split_ifs
  --> h✝ : x i ∈ Set.Icc 0 1  ⊢ |h (update x i (x j))| ≤ C
  · exact hC _
  --> h✝ : x i ∉ Set.Icc 0 1  ⊢ |0| ≤ C
  · simpa using (abs_nonneg _).trans (hC x)

theorem CI_meas {i j : ι} {h : (ι → ℝ) → ℝ} (hh : Continuous h) : Measurable (CI i j h) :=
  Measurable.ite (measurable_pi_apply i measurableSet_Icc) (Continuous.measurable (by fun_prop)) measurable_const

theorem dominate (r C : ℝ) : ∃ g : (ι → ℝ) → ℝ, Integrable g ∧ ∀ (x : ι → ℝ) (v : ℝ), (v ≠ 0 → ∀ i, |x i| ≤ r) → |v| ≤ C → ‖v‖ ≤ g x := by
  refine ⟨(Metric.closedBall 0 |r|).indicator fun _ => C, (integrable_indicator_iff measurableSet_closedBall).2
    (integrableOn_const measure_closedBall_lt_top.ne), fun x v h1 h2 => ?_⟩
  --> x : ι → ℝ;  v : ℝ;  h1 : v ≠ 0 → ∀ (i : ι), |x i| ≤ r;  h2 : |v| ≤ C
  --> ⊢ ‖v‖ ≤ (Metric.closedBall 0 |r|).indicator (fun x => C) x
  by_cases hx : x ∈ Metric.closedBall 0 |r|
  --> hx : x ∈ Metric.closedBall 0 |r|
  · rwa [Set.indicator_of_mem hx]
  --> hx : x ∉ Metric.closedBall 0 |r|
  · rw [Set.indicator_of_notMem hx, norm_le_zero_iff]
    --> ⊢ v = 0
    by_contra hv
    --> hv : ¬v = 0  ⊢ False
    exact hx (by simpa using (pi_norm_le_iff_of_nonneg (x := x) (abs_nonneg r)).2 fun i => (h1 hv i).trans (le_abs_self r))

theorem bounded_conv {f : ℕ → (ι → ℝ) → ℝ} {g : (ι → ℝ) → ℝ} {r C : ℝ} (hm : ∀ n, Measurable (f n))
    (hr : ∀ n x, f n x ≠ 0 → ∀ i, |x i| ≤ r) (hC : ∀ n x, |f n x| ≤ C) (h : ∀ᵐ x, Tendsto (f · x) atTop (𝓝 (g x))) :
    Tendsto (fun n => ∫ x, f n x) atTop (𝓝 (∫ x, g x)) := by
  obtain ⟨B, h1, h2⟩ := dominate (ι := ι) r C
  --> B : (ι → ℝ) → ℝ;  h1 : Integrable B volume
  --> h2 : ∀ (x : ι → ℝ) (v : ℝ), (v ≠ 0 → ∀ (i : ι), |x i| ≤ r) → |v| ≤ C → ‖v‖ ≤ B x
  exact tendsto_integral_of_dominated_convergence B (fun n => (hm n).aestronglyMeasurable) h1
    (fun n => ae_of_all _ fun x => h2 x _ (hr n x) (hC n x)) h

theorem Pot_tendsto (σ : ι → Bool) {f : ℕ → (ι → ℝ) → ℝ} {g : (ι → ℝ) → ℝ} {r C : ℝ} (hm : ∀ n, Continuous (f n))
    (hr : ∀ n x, f n x ≠ 0 → ∀ i, |x i| ≤ r) (hC : ∀ n x, |f n x| ≤ C) (h : ∀ x, Tendsto (f · x) atTop (𝓝 (g x))) :
    Tendsto (fun n => Pot b σ (f n)) atTop (𝓝 (Pot b σ g)) := by
  refine (tendsto_finsetSum _ fun i _ => tendsto_finsetSum _ fun j _ => Tendsto.const_mul _ ?_).sub
    ((bounded_conv (fun n => (hm n).measurable) hr hC (ae_of_all _ h)).const_mul _)
  --> i : ι;  x✝¹ : i ∈ univ;  j : ι;  x✝ : j ∈ univ
  --> ⊢ Tendsto (fun n => ∫ (x : ι → ℝ), CI i j (f n) x) atTop (𝓝 (∫ (x : ι → ℝ), CI i j g x))
  refine bounded_conv (fun n => CI_meas (hm n)) (fun n => CI_supp (hr n)) (fun n => CI_bound (hC n)) (ae_of_all _ fun x => ?_)
  --> x : ι → ℝ  ⊢ Tendsto (fun x_1 => CI i j (f x_1) x) atTop (𝓝 (CI i j g x))
  unfold CI; split_ifs
  --> h✝ : x i ∈ Set.Icc 0 1
  --> ⊢ Tendsto (fun x_1 => f x_1 (update x i (x j))) atTop (𝓝 (g (update x i (x j))))
  exacts [h _, tendsto_const_nhds]

theorem CI_int (i j : ι) {h : (ι → ℝ) → ℝ} (hh : Continuous h) (hc : HasCompactSupport h) : Integrable (CI i j h) := by
  obtain ⟨r, hr⟩ := supp_iff.1 hc
  --> r : ℝ;  hr : ∀ (x : ι → ℝ), h x ≠ 0 → ∀ (i : ι), |x i| ≤ r
  obtain ⟨C, hC⟩ := hh.bounded_above_of_compact_support hc
  --> C : ℝ;  hC : ∀ (x : ι → ℝ), ‖h x‖ ≤ C
  obtain ⟨B, h1, h2⟩ := dominate (ι := ι) (max 1 r) C
  --> B : (ι → ℝ) → ℝ;  h1 : Integrable B volume
  --> h2 : ∀ (x : ι → ℝ) (v : ℝ), (v ≠ 0 → ∀ (i : ι), |x i| ≤ max 1 r) → |v| ≤ C → ‖v‖ ≤ B x
  exact h1.mono' (CI_meas hh).aestronglyMeasurable (ae_of_all _ fun x => h2 x _ (CI_supp hr x) (CI_bound hC x))

theorem Pot_sum {α : Type} (s : Finset α) (σ : ι → Bool) {f : α → (ι → ℝ) → ℝ} (hf : ∀ a, Continuous (f a)) (hc : ∀ a, HasCompactSupport (f a)) :
    Pot b σ (fun x => ∑ a ∈ s, f a x) = ∑ a ∈ s, Pot b σ (f a) := by
  have : ∀ i j, ∫ x, CI i j (fun x => ∑ a ∈ s, f a x) x = ∑ a ∈ s, ∫ x, CI i j (f a) x := fun i j => by
    --> i j : ι  ⊢ ∫ (x : ι → ℝ), CI i j (fun x => ∑ a ∈ s, f a x) x = ∑ a ∈ s, ∫ (x : ι → ℝ), CI i j (f a) x
    rw [← integral_finsetSum _ fun a _ => CI_int i j (hf a) (hc a)]; /-> ⊢ ∫ (x : ι → ℝ), CI i j (fun x => ∑ a ∈ s, f a x) x = ∫ (a : ι → ℝ), ∑ i_1 ∈ s, CI i j (f i_1) a -/ simp [CI]
  simp only [Pot, this, sum_sub_distrib]
  --> ⊢ (∑ x, ∑ x_1, wgt σ x x_1 * ∑ a ∈ s, ∫ (x_2 : ι → ℝ), CI x x_1 (f a) x_2) - b * ↑(Fintype.card ι) * ∫ (x : ι → ℝ), ∑ a ∈ s, f a x = (∑ x ∈ s, ∑ i, ∑ j, wgt σ i j * ∫ (x_1 : ι → ℝ), CI i j (f x) x_1) - ∑ x ∈ s, b * ↑(Fintype.card ι) * ∫ (x_1 : ι → ℝ), f x x_1
  rw [integral_finsetSum _ fun a _ => (hf a).integrable_of_hasCompactSupport (hc a), sum_comm (s := s)]
  --> ⊢ … - b * ↑(Fintype.card ι) * ∑ i ∈ s, ∫ (a : ι → ℝ), f i a ∂volume = (∑ y, ∑ x ∈ s, ∑ j, wgt σ y j * ∫ (x_1 : ι → ℝ), CI y j (f x) x_1) - …
  simp only [mul_sum, sum_comm (s := s)]

theorem supp_sq {φ : (ι → ℝ) → ℝ} (h : HasCompactSupport φ) : HasCompactSupport fun x => φ x ^ 2 :=
  h.mono fun x hx h => hx (by simp [h])

theorem Smooth.deriv {φ : (ι → ℝ) → ℝ} (h : Smooth φ) (i : ι) (x : ι → ℝ) : HasDerivAt (fun t : ℝ => φ (x + t • Pi.single i 1)) (pd φ i x) 0 :=
  (h.1.differentiable (by simp) x).hasFDerivAt.hasLineDerivAt _

theorem Smooth.pd_eq {φ : (ι → ℝ) → ℝ} (h : Smooth φ) {i : ι} {x : ι → ℝ} {d : ℝ} {f : ℝ → ℝ} (hd : HasDerivAt f d 0)
    (he : ∀ t : ℝ, φ (x + t • Pi.single i 1) = f t) : pd φ i x = d :=
  (h.deriv i x).unique (by simpa only [he] using hd)

theorem Smooth.cpd {φ : (ι → ℝ) → ℝ} (h : Smooth φ) (i : ι) : Continuous (pd φ i) :=
  (h.1.continuous_fderiv (by simp)).clm_apply continuous_const

theorem Smooth.int {φ : (ι → ℝ) → ℝ} (h : Smooth φ) (i : ι) : Integrable fun x => pd φ i x ^ 2 :=
  Continuous.integrable_of_hasCompactSupport ((h.cpd i).pow 2) (supp_sq (h.2.fderiv_apply ℝ (Pi.single i 1)))

theorem int_equiv (e : ι ≃ κ) (f : (ι → ℝ) → ℝ) : ∫ x : κ → ℝ, f (x ∘ e) = ∫ x, f x :=
  ((volume_measurePreserving_piCongrLeft (fun _ : κ => ℝ) e).symm).integral_comp' f

theorem Smooth.equiv {φ : (ι → ℝ) → ℝ} (h : Smooth φ) (e : ι ≃ κ) : Smooth fun x : κ → ℝ => φ (x ∘ e) := by
  obtain ⟨r, hr⟩ := supp_iff.1 h.2
  --> r : ℝ;  hr : ∀ (x : ι → ℝ), φ x ≠ 0 → ∀ (i : ι), |x i| ≤ r
  exact ⟨h.1.comp (contDiff_pi.2 fun i => contDiff_apply ℝ ℝ (e i)), supp_iff.2 ⟨r, fun x hx i => by simpa using hr _ hx (e.symm i)⟩⟩

theorem En_equiv {φ : (ι → ℝ) → ℝ} (h : Smooth φ) (e : ι ≃ κ) (σ : κ → Bool) : En b σ (fun x => φ (x ∘ e)) = En b (σ ∘ e) φ := by
  have h1 : ∀ i x, pd (fun x : κ → ℝ => φ (x ∘ e)) (e i) x = pd φ i (x ∘ e) := fun i x =>
    (h.equiv e).pd_eq (h.deriv i _) fun t => by congr 1; ext k; /-> i : ι;  x : κ → ℝ;  t : ℝ;  k : ι  ⊢ ((x + t • Pi.single (e i) 1) ∘ ⇑e) k = (x ∘ ⇑e + t • Pi.single i 1) k -/ simp [Pi.single_apply]
  have h2 : ∀ i j, ∫ x, CI (e i) (e j) (fun x => φ (x ∘ e) ^ 2) x = ∫ x, CI i j (fun x => φ x ^ 2) x := fun i j => by
    --> i j : ι
    --> ⊢ ∫ (x : κ → ℝ), CI (e i) (e j) (fun x => φ (x ∘ ⇑e) ^ 2) x = ∫ (x : ι → ℝ), CI i j (fun x => φ x ^ 2) x
    rw [← int_equiv e]; /-> ⊢ ∫ (x : κ → ℝ), CI (e i) (e j) (fun x => φ (x ∘ ⇑e) ^ 2) x = ∫ (x : κ → ℝ), CI i j (fun x => φ x ^ 2) (x ∘ ⇑e) -/ simp [CI, update_comp_equiv]
  simp only [En, Kin, Pot, ← e.sum_comp, h1, h2, int_equiv e (fun x => φ x ^ 2), fun i => int_equiv e (fun x => pd φ i x ^ 2), Fintype.card_congr e]
  --> ⊢ (∑ x, ∫ (x_1 : ι → ℝ), pd φ x x_1 ^ 2) / 2 + ((∑ x, ∑ x_1, wgt σ (e x) (e x_1) * ∫ (x_2 : ι → ℝ), CI x x_1 (fun x => φ x ^ 2) x_2) - b * ↑(Fintype.card κ) * ∫ (x : ι → ℝ), φ x ^ 2) = (∑ x, ∫ (x_1 : ι → ℝ), pd φ x x_1 ^ 2) / 2 + ((∑ i, ∑ j, wgt (σ ∘ ⇑e) i j * ∫ (x : ι → ℝ), CI i j (fun x => φ x ^ 2) x) - b * ↑(Fintype.card κ) * ∫ (x : ι → ℝ), φ x ^ 2)
  simp [wgt]

theorem Bad.equiv {σ : κ → Bool} (e : ι ≃ κ) (h : Bad b (σ ∘ e)) : Bad b σ := by
  obtain ⟨φ, h1, h2⟩ := h
  --> φ : (ι → ℝ) → ℝ;  h1 : Smooth φ;  h2 : En b (σ ∘ ⇑e) φ < 0
  exact ⟨_, h1.equiv e, by rwa [En_equiv h1]⟩

theorem Smooth.shift {φ : (ι → ℝ) → ℝ} (h : Smooth φ) (c : ι → ℝ) : Smooth fun x => φ (x + c) :=
  ⟨h.1.comp (by fun_prop), h.2.comp_homeomorph (Homeomorph.addRight c)⟩

theorem En_shift {φ : (ι → ℝ) → ℝ} (h : Smooth φ) (σ : ι → Bool) (c : ℝ) : En b σ (fun x => φ (x + fun _ => c)) = En b σ φ := by
  have h1 : ∀ i x, pd (fun x => φ (x + fun _ => c)) i x = pd φ i (x + fun _ => c) := fun i x =>
    (h.shift _).pd_eq (h.deriv i _) fun t => by rw [add_right_comm]
  --> h1 : ∀ (i : ι) (x : ι → ℝ), pd (fun x => φ (x + fun x => c)) i x = pd φ i (x + fun x => c)
  have h2 : ∀ i j, ∫ x, CI i j (fun x => φ (x + fun _ => c) ^ 2) x = ∫ x, CI i j (fun x => φ x ^ 2) x ∨ i = j := fun i j => by
    --> i j : ι
    --> ⊢ ∫ (x : ι → ℝ), CI i j (fun x => φ (x + fun x => c) ^ 2) x = ∫ (x : ι → ℝ), CI i j (fun x => φ x ^ 2) x ∨ i = j
    refine or_iff_not_imp_right.2 fun hij => ?_
    --> hij : ¬i = j
    --> ⊢ ∫ (x : ι → ℝ), CI i j (fun x => φ (x + fun x => c) ^ 2) x = ∫ (x : ι → ℝ), CI i j (fun x => φ x ^ 2) x
    rw [← integral_add_right_eq_self (CI i j fun x => φ x ^ 2) (update (fun _ => c) i 0)]
    --> ⊢ … = ∫ (x : ι → ℝ), CI i j (fun x => φ x ^ 2) (x + update (fun x => c) i 0) ∂volume
    congr 1; ext x
    --> x : ι → ℝ
    --> ⊢ CI i j (fun x => φ (x + fun x => c) ^ 2) x = CI i j (fun x => φ x ^ 2) (x + update (fun x => c) i 0)
    simp only [CI, Pi.add_apply, update_self, add_zero]
    --> ⊢ (if x i ∈ Set.Icc 0 1 then φ (update x i (x j) + fun x => c) ^ 2 else 0) = if x i ∈ Set.Icc 0 1 then φ (update (x + update (fun x => c) i 0) i (x j + update (fun x => c) i 0 j)) ^ 2 else 0
    congr 3; ext k
    --> k : ι
    --> ⊢ (update x i (x j) + fun x => c) k = update (x + update (fun x => c) i 0) i (x j + update (fun x => c) i 0 j) k
    by_cases hk : k = i <;> simp [hk, Ne.symm hij]
  --> h2 : ∀ (i j : ι), ∫ (x : ι → ℝ), CI i j (fun x => φ (x + fun x => c) ^ 2) x = ∫ (x : ι → ℝ), CI i j (fun x => φ x ^ 2) x ∨ i = j
  simp only [En, Kin, Pot, h1, integral_add_right_eq_self (fun x => φ x ^ 2), fun i => integral_add_right_eq_self (μ := volume) (fun x => pd φ i x ^ 2)]
  --> ⊢ (∑ x, ∫ (x_1 : ι → ℝ), pd φ x x_1 ^ 2) / 2 + ((∑ x, ∑ x_1, wgt σ x x_1 * ∫ (x_2 : ι → ℝ), CI x x_1 (fun x => φ (x + fun x => c) ^ 2) x_2) - b * ↑(Fintype.card ι) * ∫ (x : ι → ℝ), φ x ^ 2 ∂volume) = (∑ x, ∫ (x_1 : ι → ℝ), pd φ x x_1 ^ 2) / 2 + ((∑ i, ∑ j, wgt σ i j * ∫ (x : ι → ℝ), CI i j (fun x => φ x ^ 2) x) - b * ↑(Fintype.card ι) * ∫ (x : ι → ℝ), φ x ^ 2)
  congr 2
  --> ⊢ ∑ x, … = ∑ i, …
  refine sum_congr rfl fun i _ => sum_congr rfl fun j _ => ?_
  --> i : ι;  x✝¹ : i ∈ univ;  j : ι;  x✝ : j ∈ univ
  --> ⊢ wgt σ i j * ∫ (x : ι → ℝ), CI i j (fun x => φ (x + fun x => c) ^ 2) x = …
  rcases h2 i j with h | h
  --> h : ∫ (x : ι → ℝ), CI i j (fun x => φ (x + fun x => c) ^ 2) x = ∫ (x : ι → ℝ), CI i j (fun x => φ x ^ 2) x
  · rw [h]
  --> h : i = j
  · simp [wgt, h]

theorem int_prod (f : (ι → ℝ) → ℝ) (g : (κ → ℝ) → ℝ) : (∫ x, f x) * ∫ x, g x = ∫ x : ι ⊕ κ → ℝ, f (x ∘ Sum.inl) * g (x ∘ Sum.inr) := by
  rw [← integral_prod_mul]
  --> ⊢ ∫ (z : (ι → ℝ) × (κ → ℝ)), f z.1 * g z.2 ∂volume.prod volume = …
  exact ((volume_measurePreserving_sumPiEquivProdPi fun _ : ι ⊕ κ => ℝ).integral_comp' fun p => f p.1 * g p.2).symm

theorem norm_pos {σ : ι → Bool} {φ : (ι → ℝ) → ℝ} (h : Smooth φ) (he : En b σ φ < 0) : 0 < ∫ x, φ x ^ 2 := by
  obtain ⟨x, hx⟩ : ∃ x, φ x ≠ 0 := by
    by_contra! h0
    --> h0 : ∀ (x : ι → ℝ), φ x = 0  ⊢ False
    obtain rfl : φ = fun _ => 0 := funext h0
    --> h : Smooth fun x => 0;  he : (En b σ fun x => 0) < 0;  h0 : ∀ (x : ι → ℝ), (fun x => 0) x = 0
    simp [En, Kin, Pot, pd, CI] at he
  exact Continuous.integral_pos_of_hasCompactSupport_nonneg_nonzero (x := x) (h.1.continuous.pow 2) (supp_sq h.2) (fun x => sq_nonneg _) (pow_ne_zero 2 hx)

theorem Bad.sum {σ : ι → Bool} {τ : κ → Bool} (h1 : Bad b σ) (h2 : Bad b τ) : Bad b (Sum.elim σ τ) := by
  obtain ⟨f, hf, ef⟩ := h1
  --> f : (ι → ℝ) → ℝ;  hf : Smooth f;  ef : En b σ f < 0
  obtain ⟨r, hr⟩ := supp_iff.1 hf.2
  --> r : ℝ;  hr : ∀ (x : ι → ℝ), f x ≠ 0 → ∀ (i : ι), |x i| ≤ r
  obtain ⟨g, hg, eg, far⟩ : ∃ g, Smooth g ∧ En b τ g < 0 ∧ ∀ x y i j, x i = y j → f x * g y = 0 := by
    obtain ⟨g, hg, eg⟩ := h2
    --> g : (κ → ℝ) → ℝ;  hg : Smooth g;  eg : En b τ g < 0
    obtain ⟨s, hs⟩ := supp_iff.1 hg.2
    --> s : ℝ;  hs : ∀ (x : κ → ℝ), g x ≠ 0 → ∀ (i : κ), |x i| ≤ s
    refine ⟨_, hg.shift fun _ => r + s + 1, by rwa [En_shift hg], fun x y i j hxy => ?_⟩
    --> x : ι → ℝ;  y : κ → ℝ;  i : ι;  j : κ;  hxy : x i = y j  ⊢ f x * g (y + fun x => r + s + 1) = 0
    by_contra h
    --> h : ¬f x * g (y + fun x => r + s + 1) = 0  ⊢ False
    have a1 := abs_le.1 (hr _ (left_ne_zero_of_mul h) i)
    --> a1 : -r ≤ x i ∧ x i ≤ r
    have a2 := abs_le.1 (hs _ (right_ne_zero_of_mul h) j)
    --> a2 : -s ≤ (y + fun x => r + s + 1) j ∧ (y + fun x => r + s + 1) j ≤ s
    simp only [Pi.add_apply] at a2; /-> a2 : -s ≤ y j + (r + s + 1) ∧ y j + (r + s + 1) ≤ s -/ linarith
  obtain ⟨s, hs⟩ := supp_iff.1 hg.2
  --> s : ℝ;  hs : ∀ (x : κ → ℝ), g x ≠ 0 → ∀ (i : κ), |x i| ≤ s
  let φ := fun x : ι ⊕ κ → ℝ => f (x ∘ Sum.inl) * g (x ∘ Sum.inr)
  have hφ : Smooth φ := ⟨(hf.1.comp (contDiff_pi.2 fun i => contDiff_apply ℝ ℝ (Sum.inl i))).mul (hg.1.comp (contDiff_pi.2 fun i => contDiff_apply ℝ ℝ (Sum.inr i))),
    supp_iff.2 ⟨max r s, fun x hx => Sum.forall.2 ⟨fun i => le_max_of_le_left (hr _ (left_ne_zero_of_mul hx) i),
      fun i => le_max_of_le_right (hs _ (right_ne_zero_of_mul hx) i)⟩⟩⟩
  refine ⟨φ, hφ, ?_⟩
  --> ⊢ En b (Sum.elim σ τ) φ < 0
  have k1 : ∀ i, ∫ x, pd φ (.inl i) x ^ 2 = (∫ x, pd f i x ^ 2) * ∫ x, g x ^ 2 := fun i => by
    --> i : ι
    --> ⊢ ∫ (x : ι ⊕ κ → ℝ), pd φ (Sum.inl i) x ^ 2 = (∫ (x : ι → ℝ), pd f i x ^ 2) * ∫ (x : κ → ℝ), g x ^ 2
    rw [int_prod]; congr 1; ext x
    --> x : ι ⊕ κ → ℝ  ⊢ pd φ (Sum.inl i) x ^ 2 = pd f i (x ∘ Sum.inl) ^ 2 * g (x ∘ Sum.inr) ^ 2
    rw [hφ.pd_eq ((hf.deriv i (x ∘ Sum.inl)).mul_const (g (x ∘ Sum.inr))), mul_pow]
    --> ⊢ ∀ (t : ℝ), φ (x + t • Pi.single (Sum.inl i) 1) = f (x ∘ Sum.inl + t • Pi.single i 1) * g (x ∘ Sum.inr)
    intro t; simp only [φ]; /-> t : ℝ  ⊢ f ((x + t • Pi.single (Sum.inl i) 1) ∘ Sum.inl) * g ((x + t • Pi.single (Sum.inl i) 1) ∘ Sum.inr) = … -/ congr 2 <;> ext k <;> simp [Pi.single_apply]
  have k2 : ∀ i, ∫ x, pd φ (.inr i) x ^ 2 = (∫ x, pd g i x ^ 2) * ∫ x, f x ^ 2 := fun i => by
    --> i : κ
    --> ⊢ ∫ (x : ι ⊕ κ → ℝ), pd φ (Sum.inr i) x ^ 2 = (∫ (x : κ → ℝ), pd g i x ^ 2) * ∫ (x : ι → ℝ), f x ^ 2
    rw [mul_comm, int_prod]; congr 1; ext x
    --> x : ι ⊕ κ → ℝ  ⊢ pd φ (Sum.inr i) x ^ 2 = f (x ∘ Sum.inl) ^ 2 * pd g i (x ∘ Sum.inr) ^ 2
    rw [hφ.pd_eq ((hg.deriv i (x ∘ Sum.inr)).const_mul (f (x ∘ Sum.inl))), mul_pow]
    --> ⊢ ∀ (t : ℝ), φ (x + t • Pi.single (Sum.inr i) 1) = f (x ∘ Sum.inl) * g (x ∘ Sum.inr + t • Pi.single i 1)
    intro t; simp only [φ]; /-> t : ℝ  ⊢ f ((x + t • Pi.single (Sum.inr i) 1) ∘ Sum.inl) * g ((x + t • Pi.single (Sum.inr i) 1) ∘ Sum.inr) = … -/ congr 2 <;> ext k <;> simp [Pi.single_apply]
  have c1 : ∀ i j, ∫ x, CI (.inl i) (.inl j) (fun x => φ x ^ 2) x = (∫ x, CI i j (fun x => f x ^ 2) x) * ∫ x, g x ^ 2 := fun i j => by
    --> i j : ι
    --> ⊢ ∫ (x : ι ⊕ κ → ℝ), CI (Sum.inl i) (Sum.inl j) (fun x => φ x ^ 2) x = (∫ (x : ι → ℝ), CI i j (fun x => f x ^ 2) x) * ∫ (x : κ → ℝ), g x ^ 2
    rw [int_prod]; /-> ⊢ … = ∫ (x : ι ⊕ κ → ℝ), CI i j (fun x => f x ^ 2) (x ∘ Sum.inl) * g (x ∘ Sum.inr) ^ 2 -/ simp [CI, φ, mul_pow]
  have c2 : ∀ i j, ∫ x, CI (.inr i) (.inr j) (fun x => φ x ^ 2) x = (∫ x, CI i j (fun x => g x ^ 2) x) * ∫ x, f x ^ 2 := fun i j => by
    --> i j : κ
    --> ⊢ ∫ (x : ι ⊕ κ → ℝ), CI (Sum.inr i) (Sum.inr j) (fun x => φ x ^ 2) x = (∫ (x : κ → ℝ), CI i j (fun x => g x ^ 2) x) * ∫ (x : ι → ℝ), f x ^ 2
    rw [mul_comm, int_prod]; /-> ⊢ … = ∫ (x : ι ⊕ κ → ℝ), f (x ∘ Sum.inl) ^ 2 * CI i j (fun x => g x ^ 2) (x ∘ Sum.inr) -/ simp [CI, φ, mul_pow]
  have c3 : ∀ i j x, CI (.inl i) (.inr j) (fun x => φ x ^ 2) x = 0 := fun i j x => by
    --> i : ι;  j : κ;  x : ι ⊕ κ → ℝ  ⊢ CI (Sum.inl i) (Sum.inr j) (fun x => φ x ^ 2) x = 0
    simp only [CI, φ]; rw [far _ _ i j (by simp)]; /-> ⊢ (if x (Sum.inl i) ∈ Set.Icc 0 1 then 0 ^ 2 else 0) = 0 -/ simp
  have c4 : ∀ i j x, CI (.inr i) (.inl j) (fun x => φ x ^ 2) x = 0 := fun i j x => by
    --> i : κ;  j : ι;  x : ι ⊕ κ → ℝ  ⊢ CI (Sum.inr i) (Sum.inl j) (fun x => φ x ^ 2) x = 0
    simp only [CI, φ]; rw [far _ _ j i (by simp)]; /-> ⊢ (if x (Sum.inr i) ∈ Set.Icc 0 1 then 0 ^ 2 else 0) = 0 -/ simp
  have n : ∫ x, φ x ^ 2 = (∫ x, f x ^ 2) * ∫ x, g x ^ 2 := by rw [int_prod]; /-> ⊢ ∫ (x : ι ⊕ κ → ℝ), φ x ^ 2 = ∫ (x : ι ⊕ κ → ℝ), f (x ∘ Sum.inl) ^ 2 * g (x ∘ Sum.inr) ^ 2 -/ simp [φ, mul_pow]
  have w1 : ∀ i j, wgt (Sum.elim σ τ) (.inl i) (.inl j) = wgt σ i j := by simp [wgt]
  have w2 : ∀ i j, wgt (Sum.elim σ τ) (.inr i) (.inr j) = wgt τ i j := by simp [wgt]
  refine Eq.trans_lt ?_ (add_neg (mul_neg_of_neg_of_pos ef (norm_pos hg eg)) (mul_neg_of_neg_of_pos eg (norm_pos hf ef)))
  --> ⊢ En b (Sum.elim σ τ) φ = (En b σ f * ∫ (x : κ → ℝ), g x ^ 2) + En b τ g * ∫ (x : ι → ℝ), f x ^ 2
  simp only [En, Kin, Pot, Fintype.sum_sum_type, k1, k2, c1, c2, c3, c4, n, w1, w2, integral_zero, mul_zero, sum_const_zero, add_zero, zero_add,
    ← mul_assoc, ← sum_mul, Fintype.card_sum, Nat.cast_add]
  ring

theorem Bad.double {N : ℕ} {σ : Fin N → Bool} (h : Bad b σ) : Bad b (LB.kind (N := 2 * N)) := by
  have h' : Bad b fun i => !σ i := by simpa [Bad, En, Pot, wgt, cpl] using h
  let f : Fin N ⊕ Fin N → Fin (2 * N) := Sum.elim (fun i => ⟨2 * i + if σ i then 0 else 1, by grind⟩) fun i => ⟨2 * i + if σ i then 1 else 0, by grind⟩
  have hf : Bijective f := by
    refine (Fintype.bijective_iff_injective_and_card f).2 ⟨?_, by simp; /-> ⊢ N + N = 2 * N -/ omega⟩
    --> ⊢ Injective f
    rintro (i | i) (j | j) h <;> simp only [f, Sum.elim_inl, Sum.elim_inr, Fin.mk.injEq] at h <;>
      obtain rfl : i = j := Fin.ext (by split_ifs at h <;> omega)
    --> i : Fin N;  h : (2 * ↑i + if σ i = true then 0 else 1) = 2 * ↑i + if σ i = true then 0 else 1
    --> ⊢ Sum.inl i = Sum.inl i
    all_goals first | rfl | (split_ifs at h <;> omega)
  refine Bad.equiv (Equiv.ofBijective f hf) ?_
  --> ⊢ Bad b (LB.kind ∘ ⇑(Equiv.ofBijective f hf))
  convert h.sum h'
  --> ⊢ LB.kind ∘ ⇑(Equiv.ofBijective f hf) = Sum.elim σ fun i => !σ i
  ext (i | i) <;> cases hi : σ i <;> simp [f, LB.kind, hi]

theorem Bad.symm {σ : ι → Bool} (h : Bad b σ) : ∃ φ, Smooth φ ∧ En b σ φ < 0 ∧ ∀ p : Equiv.Perm ι, σ ∘ p = σ → ∀ x, φ (x ∘ p) = φ x := by
  obtain ⟨φ, hφ, he⟩ := h
  --> φ : (ι → ℝ) → ℝ;  hφ : Smooth φ;  he : En b σ φ < 0
  let G := univ.filter fun p : Equiv.Perm ι => σ ∘ p = σ
  let f := fun (p : Equiv.Perm ι) (x : ι → ℝ) => φ (x ∘ p)
  have hf : ∀ p, Smooth (f p) := fun p => hφ.equiv p
  let ρ := fun x => ∑ p ∈ G, f p x ^ 2
  have ρ0 : ∀ x, 0 ≤ ρ x := fun x => by positivity
  have ρs : ContDiff ℝ (⊤ : ℕ∞) ρ := ContDiff.sum fun p _ => (hf p).1.pow 2
  obtain ⟨r, hr⟩ := supp_iff.1 hφ.2
  --> r : ℝ;  hr : ∀ (x : ι → ℝ), φ x ≠ 0 → ∀ (i : ι), |x i| ≤ r
  have ρr : ∀ x, ρ x ≠ 0 → ∀ i, |x i| ≤ r := fun x hx i => by
    --> x : ι → ℝ;  hx : ρ x ≠ 0;  i : ι  ⊢ |x i| ≤ r
    obtain ⟨p, _, hp⟩ := exists_ne_zero_of_sum_ne_zero hx
    --> p : Equiv.Perm ι;  left✝ : p ∈ G;  hp : f p x ^ 2 ≠ 0
    simpa using hr (x ∘ p) (by simpa using hp) (p.symm i)
  obtain ⟨C, hC⟩ := ρs.continuous.bounded_above_of_compact_support (supp_iff.2 ⟨r, ρr⟩)
  --> C : ℝ;  hC : ∀ (x : ι → ℝ), ‖ρ x‖ ≤ C
  have tot : (∑ p ∈ G, Kin (f p)) / 2 + Pot b σ ρ < 0 := by
    rw [Pot_sum G σ (f := fun p x => f p x ^ 2) (fun p => (hf p).1.continuous.pow 2) fun p => supp_sq (hf p).2, sum_div, ← sum_add_distrib]
    --> ⊢ ∑ x ∈ G, (Kin (f x) / 2 + Pot b σ fun x_1 => f x x_1 ^ 2) < 0
    refine sum_neg (fun p hp => ?_) ⟨1, by simp [G]⟩
    --> p : Equiv.Perm ι;  hp : p ∈ G  ⊢ (Kin (f p) / 2 + Pot b σ fun x => f p x ^ 2) < 0
    exact (En_equiv hφ p σ).trans_lt (by rwa [(mem_filter.1 hp).2])
  obtain ⟨ε, -, ε0, εt⟩ := exists_seq_strictAnti_tendsto (0 : ℝ)
  --> ε : ℕ → ℝ;  ε0 : ∀ (n : ℕ), 0 < ε n;  εt : Tendsto ε atTop (𝓝 0)
  let ψ := fun n x => √(ε n ^ 2 + ρ x) - ε n
  have pos : ∀ n x, 0 < ε n ^ 2 + ρ x := fun n x => by have := ε0 n; have := ρ0 x; /-> n : ℕ;  x : ι → ℝ;  this✝ : 0 < ε n;  this : 0 ≤ ρ x  ⊢ 0 < ε n ^ 2 + ρ x -/ positivity
  have ψr : ∀ n x, ψ n x ≠ 0 → ∀ i, |x i| ≤ r := fun n x hx => ρr x fun h => hx (by simp [ψ, h, (ε0 n).le])
  have ψs : ∀ n, Smooth (ψ n) := fun n => ⟨((contDiff_const.add ρs).sqrt fun x => (pos n x).ne').sub contDiff_const, supp_iff.2 ⟨r, ψr n⟩⟩
  have lim := Pot_tendsto (b := b) σ (f := fun n x => ψ n x ^ 2) (g := ρ) (C := C) (fun n => (ψs n).1.continuous.pow 2)
    (fun n x hx => ψr n x (by simpa using hx)) (fun n x => by
      --> n : ℕ;  x : ι → ℝ  ⊢ |ψ n x ^ 2| ≤ C
      have h1 := Real.sq_sqrt (pos n x).le
      --> h1 : √(ε n ^ 2 + ρ x) ^ 2 = ε n ^ 2 + ρ x
      have h2 : ε n ≤ √(ε n ^ 2 + ρ x) := Real.le_sqrt_of_sq_le (by linarith [ρ0 x])
      have h3 := (le_abs_self _).trans (hC x)
      --> h3 : ρ x ≤ C
      rw [abs_sq]; simp only [ψ]; /-> ⊢ (√(ε n ^ 2 + ρ x) - ε n) ^ 2 ≤ C -/ nlinarith [ε0 n])
    (fun x => by simpa [Real.sq_sqrt (ρ0 x)] using ((((εt.pow 2).add_const (ρ x)).sqrt).sub εt).pow 2)
  --> lim : Tendsto (fun n => Pot b σ fun x => ψ n x ^ 2) atTop (𝓝 (Pot b σ ρ))
  obtain ⟨n, hn⟩ := ((lim.const_add _).eventually (gt_mem_nhds tot)).exists
  --> n : ℕ;  hn : ((∑ p ∈ G, Kin (f p)) / 2 + Pot b σ fun x => ψ n x ^ 2) < 0
  refine ⟨ψ n, ψs n, lt_of_le_of_lt ?_ hn, fun p hp x => ?_⟩
  --> ⊢ En b σ (ψ n) ≤ (∑ p ∈ G, Kin (f p)) / 2 + Pot b σ fun x => ψ n x ^ 2
  · unfold En Kin
    --> ⊢ ((∑ i, ∫ (x : ι → ℝ), pd (ψ n) i x ^ 2) / 2 + Pot b σ fun x => ψ n x ^ 2) ≤ (∑ p ∈ G, ∑ i, ∫ (x : ι → ℝ), pd (f p) i x ^ 2) / 2 + Pot b σ fun x => ψ n x ^ 2
    rw [sum_comm]
    --> ⊢ … ≤ (∑ y, ∑ x ∈ G, ∫ (x_1 : ι → ℝ), pd (f x) y x_1 ^ 2) / 2 + Pot b σ fun x => ψ n x ^ 2
    gcongr with i
    --> i : ι;  a✝ : i ∈ univ
    --> ⊢ ∫ (x : ι → ℝ), pd (ψ n) i x ^ 2 ≤ ∑ x ∈ G, ∫ (x_1 : ι → ℝ), pd (f x) i x_1 ^ 2
    rw [← integral_finsetSum _ fun p _ => (hf p).int i]
    --> ⊢ ∫ (x : ι → ℝ), pd (ψ n) i x ^ 2 ≤ ∫ (a : ι → ℝ), ∑ i_1 ∈ G, pd (f i_1) i a ^ 2
    refine integral_mono ((ψs n).int i) (integrable_finsetSum _ fun p _ => (hf p).int i) fun x => ?_
    --> x : ι → ℝ  ⊢ pd (ψ n) i x ^ 2 ≤ ∑ i_1 ∈ G, pd (f i_1) i x ^ 2
    have d := (((HasDerivAt.fun_sum (u := G) fun p _ => ((hf p).deriv i x).fun_pow 2).const_add (ε n ^ 2)).sqrt (by simpa using (pos n x).ne')).sub_const (ε n)
    --> d : HasDerivAt (fun x_1 => √(ε n ^ 2 + ∑ i_1 ∈ G, f i_1 (x + x_1 • Pi.single i 1) ^ 2) - ε n) ((∑ i_1 ∈ G, ↑2 * f i_1 (x + 0 • Pi.single i 1) ^ (2 - 1) * pd (f i_1) i x) / (2 * √(ε n ^ 2 + ∑ i_1 ∈ G, f i_1 (x + 0 • Pi.single i 1) ^ 2))) 0
    dsimp only
    rw [(ψs n).pd_eq d fun _ => rfl]
    --> ⊢ ((∑ i_1 ∈ G, ↑2 * f i_1 (x + 0 • Pi.single i 1) ^ (2 - 1) * pd (f i_1) i x) / (2 * √(ε n ^ 2 + ∑ i_1 ∈ G, f i_1 (x + 0 • Pi.single i 1) ^ 2))) ^ 2 ≤ ∑ i_1 ∈ G, pd (f i_1) i x ^ 2
    simp only [zero_smul, add_zero, Nat.cast_ofNat, Nat.add_one_sub_one, pow_one, mul_assoc, ← mul_sum]
    --> ⊢ ((2 * ∑ i_1 ∈ G, f i_1 x * pd (f i_1) i x) / (2 * √(ε n ^ 2 + ∑ x_1 ∈ G, f x_1 x ^ 2))) ^ 2 ≤ ∑ i_1 ∈ G, pd (f i_1) i x ^ 2
    rw [mul_div_mul_left _ _ two_ne_zero, div_pow, Real.sq_sqrt (pos n x).le, div_le_iff₀' (pos n x)]
    --> ⊢ (∑ i_1 ∈ G, f i_1 x * pd (f i_1) i x) ^ 2 ≤ (ε n ^ 2 + ρ x) * ∑ i_1 ∈ G, pd (f i_1) i x ^ 2
    exact (sum_mul_sq_le_sq_mul_sq _ _ _).trans (mul_le_mul_of_nonneg_right (le_add_of_nonneg_left (sq_nonneg _)) (by positivity))
  --> p : Equiv.Perm ι;  hp : σ ∘ ⇑p = σ;  x : ι → ℝ  ⊢ ψ n (x ∘ ⇑p) = ψ n x
  · have : ρ (x ∘ p) = ρ x := sum_equiv (Equiv.mulLeft p) (fun q => by simp [G, ← Function.comp_assoc, hp]) fun q _ => rfl
    simp only [ψ, this]

theorem Bad.state {N : ℕ} (h : Bad b (LB.kind (N := N))) : ∃ ψ, IsState N ψ ∧ energy ψ < N * b := by
  obtain ⟨φ, hφ, he, hs⟩ := h.symm
  --> φ : (Fin N → ℝ) → ℝ;  hφ : Smooth φ;  he : En b LB.kind φ < 0
  --> hs : ∀ (p : Equiv.Perm (Fin N)), LB.kind ∘ ⇑p = LB.kind → ∀ (x : Fin N → ℝ), φ (x ∘ ⇑p) = φ x
  have n0 := norm_pos hφ he
  --> n0 : 0 < ∫ (x : Fin N → ℝ), φ x ^ 2
  obtain ⟨c, hc⟩ : ∃ c : ℝ, c ^ 2 = (∫ x, φ x ^ 2)⁻¹ := ⟨_, Real.sq_sqrt (by positivity)⟩
  let ψ := fun x => c * φ x
  have hψ : Smooth ψ := ⟨contDiff_const.mul hφ.1, hφ.2.mul_left⟩
  have n1 : ∫ x, ψ x ^ 2 = 1 := by simp [ψ, mul_pow, integral_const_mul, hc, n0.ne']
  have hk : ∀ i j : Fin N, (LB.kind i = LB.kind j) ↔ i.val % 2 = j.val % 2 := fun i j => by simp only [LB.kind, decide_eq_decide]; /-> i j : Fin N  ⊢ (↑i % 2 = 0 ↔ ↑j % 2 = 0) ↔ ↑i % 2 = ↑j % 2 -/ omega
  refine ⟨ψ, ⟨hψ.1, hψ.2, fun i j hij x => ?_, n1⟩, ?_⟩
  --> i j : Fin N;  hij : ↑i % 2 = ↑j % 2;  x : Fin N → ℝ  ⊢ ψ (x ∘ ⇑(Equiv.swap i j)) = ψ x
  · simp only [ψ]; /-> ⊢ c * φ (x ∘ ⇑(Equiv.swap i j)) = c * φ x -/ rw [hs _ (funext fun k => Equiv.apply_swap_eq_self ((hk i j).2 hij) k)]
  --> ⊢ energy ψ < ↑N * b
  have e1 : En b LB.kind ψ = En b LB.kind φ * c ^ 2 := by
    have h1 : ∀ i x, pd ψ i x = pd φ i x * c := fun i x => hψ.pd_eq ((hφ.deriv i x).mul_const c) fun _ => mul_comm _ _
    have h2 : ∀ x, ψ x ^ 2 = φ x ^ 2 * c ^ 2 := fun x => by simp only [ψ]; /-> x : Fin N → ℝ  ⊢ (c * φ x) ^ 2 = φ x ^ 2 * c ^ 2 -/ ring
    have h3 : ∀ i j x, CI i j (fun x => φ x ^ 2 * c ^ 2) x = CI i j (fun x => φ x ^ 2) x * c ^ 2 := by simp [CI]
    simp only [En, Kin, Pot, h1, h2, h3, mul_pow, integral_mul_const, ← mul_assoc, ← sum_mul]; /-> ⊢ (∑ i, ∫ (a : Fin N → ℝ), pd φ i a ^ 2) * c ^ 2 / 2 + ((∑ i, ∑ i_1, wgt LB.kind i i_1 * ∫ (a : Fin N → ℝ), CI i i_1 (fun x => φ x ^ 2) a) * c ^ 2 - (b * ↑(Fintype.card (Fin N)) * ∫ (x : Fin N → ℝ), φ x ^ 2) * c ^ 2) = ((∑ i, ∫ (x : Fin N → ℝ), pd φ i x ^ 2) / 2 + ((∑ i, ∑ j, wgt LB.kind i j * ∫ (x : Fin N → ℝ), CI i j (fun x => φ x ^ 2) x) - b * ↑(Fintype.card (Fin N)) * ∫ (x : Fin N → ℝ), φ x ^ 2)) * c ^ 2 -/ ring
  have e2 : En b LB.kind ψ = energy ψ - N * b := by
    have h1 : kinetic ψ = Kin ψ / 2 := by
      rw [Kin, ← integral_finsetSum _ fun i _ => hψ.int i, kinetic]; simp only [pd]; /-> ⊢ 1 / 2 * ∫ (x : Fin N → ℝ), ∑ i, (fderiv ℝ ψ x) (Pi.single i 1) ^ 2 = (∫ (a : Fin N → ℝ), ∑ i, (fderiv ℝ ψ a) (Pi.single i 1) ^ 2) / 2 -/ ring
    have h2 : ∑ i, ∑ j, wgt LB.kind i j * ∫ x, CI i j (fun x => ψ x ^ 2) x =
        ∑ i : Fin N, ∑ j ∈ Iio i, (if i.val % 2 = j.val % 2 then repulsion else -1) * contact ψ i j := by
      rw [← sum_congr rfl fun i _ => sum_erase (a := i) univ (by simp [wgt]), LB.Cert.sum_pairs]
      --> ⊢ ∑ i, ∑ j < i, ((wgt LB.kind i j * …) + wgt LB.kind j i * ∫ (x : Fin N → ℝ), CI j i (fun x => ψ x ^ 2) x) = …
      refine sum_congr rfl fun i _ => sum_congr rfl fun j hj => ?_
      --> i : Fin N;  x✝ : i ∈ univ;  j : Fin N;  hj : j ∈ Iio i
      --> ⊢ (wgt LB.kind i j * ∫ (x : Fin N → ℝ), CI i j (fun x => ψ x ^ 2) x) + wgt LB.kind j i * ∫ (x : Fin N → ℝ), CI j i (fun x => ψ x ^ 2) x = (if ↑i % 2 = ↑j % 2 then repulsion else -1) * contact ψ i j
      have hij := mem_Iio.1 hj
      --> hij : j < i
      rw [LB.contact_eq, show @CI (Fin N) _ = LB.CI from rfl, LB.CI_symm (i := i) (j := j)]
      --> ⊢ (wgt LB.kind i j * ∫ (x : Fin N → ℝ), LB.CI i j (fun x => ψ x ^ 2) x) + wgt LB.kind j i * ∫ (x : Fin N → ℝ), LB.CI i j (fun x => ψ x ^ 2) x = … * ∫ (x : Fin N → ℝ), LB.CI i j (fun x => ψ x ^ 2) x
      simp only [wgt, cpl, hk, if_neg hij.ne, if_neg hij.ne', eq_comm (a := j.val % 2)]; /-> ⊢ (… / 2 * …) + (if ↑i % 2 = ↑j % 2 then repulsion else -1) / 2 * ∫ (x : Fin N → ℝ), LB.CI i j (fun x => ψ x ^ 2) x = (if ↑i % 2 = ↑j % 2 then repulsion else -1) * ∫ (x : Fin N → ℝ), LB.CI i j (fun x => ψ x ^ 2) x -/ ring
    rw [En, Pot, energy, h1, h2, n1, Fintype.card_fin]; /-> ⊢ Kin ψ / 2 + (∑ i, ∑ j < i, (if ↑i % 2 = ↑j % 2 then repulsion else -1) * contact ψ i j - b * ↑N * 1) = Kin ψ / 2 + ∑ i, ∑ j < i, (if ↑i % 2 = ↑j % 2 then repulsion else -1) * contact ψ i j - ↑N * b -/ ring
  have := mul_neg_of_neg_of_pos he (show 0 < c ^ 2 by rw [hc]; /-> ⊢ 0 < (∫ (x : Fin N → ℝ), φ x ^ 2)⁻¹ -/ positivity)
  --> this : En b LB.kind φ * c ^ 2 < 0
  linarith

theorem Bad.not_claim {N : ℕ} {σ : Fin (N + 1) → Bool} (h : Bad b σ) : ¬Claim b := by
  have big : ∀ k, ∃ n, k < n ∧ Bad b (LB.kind (N := 2 * n)) := fun k => by
    --> k : ℕ  ⊢ ∃ n, k < n ∧ Bad b LB.kind
    induction k with
    --> ⊢ ∃ n, 0 < n ∧ Bad b LB.kind
    | zero => exact ⟨N + 1, by omega, h.double⟩
    --> ih : ∃ n, k < n ∧ Bad b LB.kind  ⊢ ∃ n, k + 1 < n ∧ Bad b LB.kind
    | succ k ih => obtain ⟨n, hn, h⟩ := ih; /-> n : ℕ;  hn : k < n;  h : Bad b LB.kind -/ exact ⟨2 * n, by omega, h.double⟩
  intro hc
  --> hc : Claim b  ⊢ False
  obtain ⟨k, hk⟩ := eventually_atTop.1 hc
  --> k : ℕ
  --> hk : ∀ (b_1 : ℕ), k ≤ b_1 → ∀ (ψ : (Fin (2 * b_1) → ℝ) → ℝ), IsState (2 * b_1) ψ → 2 * ↑b_1 * b ≤ energy ψ
  obtain ⟨n, hn, h⟩ := big k
  --> n : ℕ;  hn : k < n;  h : Bad b LB.kind
  obtain ⟨ψ, h1, h2⟩ := h.state
  --> ψ : (Fin (2 * n) → ℝ) → ℝ;  h1 : IsState (2 * n) ψ;  h2 : energy ψ < ↑(2 * n) * b
  exact (hk n hn.le ψ h1).not_gt (by simpa using h2)

theorem bad_of_lipschitz {σ : ι → Bool} {φ : (ι → ℝ) → ℝ} {K : NNReal} (hK : LipschitzWith K φ) (hc : HasCompactSupport φ)
    (he : (∑ i, ∫ x, lineDeriv ℝ φ x (Pi.single i 1) ^ 2) / 2 + (Pot b σ fun x => φ x ^ 2) < 0) : Bad b σ := by
  obtain ⟨ε, -, ε0, εt⟩ := exists_seq_strictAnti_tendsto' (zero_lt_one' ℝ)
  --> ε : ℕ → ℝ;  ε0 : ∀ (n : ℕ), ε n ∈ Set.Ioo 0 1;  εt : Tendsto ε atTop (𝓝 0)
  let B : ℕ → ContDiffBump (0 : ι → ℝ) := fun n => ⟨ε n / 2, ε n, half_pos (ε0 n).1, half_lt_self (ε0 n).1⟩
  let ψ := fun n => (B n).normed volume ⋆[ContinuousLinearMap.lsmul ℝ ℝ] φ
  let g := fun i x => lineDeriv ℝ φ x (Pi.single i 1)
  have cφ := hK.continuous
  --> cφ : Continuous φ
  obtain ⟨r, hr⟩ := supp_iff.1 hc
  --> r : ℝ;  hr : ∀ (x : ι → ℝ), φ x ≠ 0 → ∀ (i : ι), |x i| ≤ r
  obtain ⟨C, hC⟩ := cφ.bounded_above_of_compact_support hc
  --> C : ℝ;  hC : ∀ (x : ι → ℝ), ‖φ x‖ ≤ C
  have ψr : ∀ n x, ψ n x ≠ 0 → ∀ i, |x i| ≤ 1 + r := fun n x hx i => by
    --> n : ℕ;  x : ι → ℝ;  hx : ψ n x ≠ 0;  i : ι  ⊢ |x i| ≤ 1 + r
    obtain ⟨u, hu, v, hv, rfl⟩ := support_convolution_subset _ hx
    --> u : ι → ℝ;  hu : u ∈ support ((B n).normed volume);  v : ι → ℝ;  hv : v ∈ support φ
    --> hx : ψ n ((fun x1 x2 => x1 + x2) u v) ≠ 0  ⊢ |(fun x1 x2 => x1 + x2) u v i| ≤ 1 + r
    rw [(B n).support_normed_eq, mem_ball_zero_iff] at hu
    --> hu : ‖u‖ < (B n).rOut
    exact (abs_add_le _ _).trans (add_le_add ((norm_le_pi_norm u i).trans (hu.trans (ε0 n).2).le) (hr v hv i))
  have ψs : ∀ n, Smooth (ψ n) := fun n =>
    ⟨(B n).hasCompactSupport_normed.contDiff_convolution_left _ (B n).contDiff_normed cφ.locallyIntegrable, supp_iff.2 ⟨_, ψr n⟩⟩
  have bd : ∀ (f : (ι → ℝ) → ℝ) (C : ℝ), (∀ x, ‖f x‖ ≤ C) → ∀ n x, |((B n).normed volume ⋆[ContinuousLinearMap.lsmul ℝ ℝ] f) x ^ 2| ≤ C ^ 2 := fun f C h n x => by
    --> hC : ∀ (x : ι → ℝ), ‖φ x‖ ≤ C✝;  f : (ι → ℝ) → ℝ;  h : ∀ (x : ι → ℝ), ‖f x‖ ≤ C;  n : ℕ;  x : ι → ℝ
    --> ⊢ |((B n).normed volume ⋆[ContinuousLinearMap.lsmul ℝ ℝ, volume] f) x ^ 2| ≤ C ^ 2
    rw [abs_pow]; refine pow_le_pow_left₀ (abs_nonneg _) ?_ 2
    --> ⊢ |((B n).normed volume ⋆[ContinuousLinearMap.lsmul ℝ ℝ, volume] f) x| ≤ C
    rw [convolution_def, ← Real.norm_eq_abs]
    --> ⊢ ‖∫ (t : ι → ℝ), ((ContinuousLinearMap.lsmul ℝ ℝ) ((B n).normed volume t)) (f (x - t))‖ ≤ C
    refine (norm_integral_le_of_norm_le (μ := volume) ((B n).integrable_normed.mul_const C) (ae_of_all _ fun t => ?_)).trans (show _ ≤ C by simp [integral_mul_const, (B n).integral_normed])
    --> t : ι → ℝ
    --> ⊢ ‖((ContinuousLinearMap.lsmul ℝ ℝ) ((B n).normed volume t)) (f (x - t))‖ ≤ (B n).normed volume t * C
    simpa [abs_of_nonneg ((B n).nonneg_normed t)] using mul_le_mul_of_nonneg_left (h (x - t)) ((B n).nonneg_normed (μ := volume) t)
  have hd : ∀ n i x, pd (ψ n) i x = ((B n).normed volume ⋆[ContinuousLinearMap.lsmul ℝ ℝ] g i) x := fun n i x => by
    --> n : ℕ;  i : ι;  x : ι → ℝ
    --> ⊢ pd (ψ n) i x = ((B n).normed volume ⋆[ContinuousLinearMap.lsmul ℝ ℝ, volume] g i) x
    have cB := (B n).continuous_normed (μ := volume)
    --> cB : Continuous ((B n).normed volume)
    refine (ψs n).pd_eq (hasDerivAt_integral_of_dominated_loc_of_lip (μ := volume) (F := fun (t : ℝ) y => (B n).normed volume y * φ (x - y + t • Pi.single i 1))
      (F' := fun y => (B n).normed volume y * g i (x - y)) (x₀ := 0) (bound := fun y => (B n).normed volume y * K) univ_mem
      (.of_forall fun t => Continuous.aestronglyMeasurable (by fun_prop))
      (Continuous.integrable_of_hasCompactSupport (by fun_prop) (B n).hasCompactSupport_normed.mul_right)
      (cB.measurable.mul ((measurable_lineDeriv cφ).comp (by fun_prop))).aestronglyMeasurable
      (ae_of_all _ fun y => ?_) ((B n).integrable_normed.mul_const _) ?_).2 fun t => ?_
    --> y : ι → ℝ
    --> ⊢ LipschitzOnWith (Real.nnabs ((B n).normed volume y * ↑K)) (fun x_1 => (B n).normed volume y * φ (x - y + x_1 • Pi.single i 1)) Set.univ
    · refine (LipschitzWith.of_dist_le_mul fun s t => ?_).lipschitzOnWith
      --> s t : ℝ
      --> ⊢ dist ((B n).normed volume y * φ (x - y + s • Pi.single i 1)) ((B n).normed volume y * φ (x - y + t • Pi.single i 1)) ≤ ↑… * dist s t
      have := hK.dist_le_mul (x - y + s • Pi.single i 1) (x - y + t • Pi.single i 1)
      --> this : dist (φ (x - y + s • Pi.single i 1)) (φ (x - y + t • Pi.single i 1)) ≤ ↑K * dist (x - y + s • Pi.single i 1) (x - y + t • Pi.single i 1)
      simp only [dist_eq_norm, add_sub_add_left_eq_sub, ← sub_smul, norm_smul, Pi.norm_single, norm_one, mul_one] at this
      --> this : ‖φ (x - y + s • Pi.single i 1) - φ (x - y + t • Pi.single i 1)‖ ≤ ↑K * ‖s - t‖
      simpa [dist_eq_norm, ← mul_sub, mul_assoc] using mul_le_mul_of_nonneg_left this (abs_nonneg ((B n).normed volume y))
    --> ⊢ ∀ᵐ (a : ι → ℝ), HasDerivAt (fun x_1 => (B n).normed volume a * φ (x - a + x_1 • Pi.single i 1)) ((B n).normed volume a * g i (x - a)) 0
    · filter_upwards [(Measure.measurePreserving_sub_left volume x).quasiMeasurePreserving.ae (hK.ae_lineDifferentiableAt (μ := volume) (Pi.single i 1))] with y hy
      --> y : ι → ℝ;  hy : LineDifferentiableAt ℝ φ (x - y) (Pi.single i 1)
      --> ⊢ HasDerivAt (fun x_1 => (B n).normed volume y * φ (x - y + x_1 • Pi.single i 1)) ((B n).normed volume y * g i (x - y)) 0
      exact HasDerivAt.const_mul _ hy.hasLineDerivAt
    --> t : ℝ
    --> ⊢ ψ n (x + t • Pi.single i 1) = ∫ (a : ι → ℝ), (B n).normed volume a * φ (x - a + t • Pi.single i 1)
    · simp [ψ, convolution_def, add_sub_right_comm]
  have l1 := Pot_tendsto (b := b) σ (f := fun n x => ψ n x ^ 2) (fun n => (ψs n).1.continuous.pow 2) (fun n x hx => ψr n x (by simpa using hx))
    (bd φ C hC) fun x => (ContDiffBump.convolution_tendsto_right_of_continuous (φ := B) εt cφ x).pow 2
  --> l1 : Tendsto (fun n => Pot b σ fun x => ψ n x ^ 2) atTop (𝓝 (Pot b σ fun x => φ x ^ 2))
  have l2 : ∀ i, Tendsto (fun n => ∫ x, pd (ψ n) i x ^ 2) atTop (𝓝 (∫ x, g i x ^ 2)) := fun i => by
    --> i : ι  ⊢ Tendsto (fun n => ∫ (x : ι → ℝ), pd (ψ n) i x ^ 2) atTop (𝓝 (∫ (x : ι → ℝ), g i x ^ 2))
    refine bounded_conv (r := 1 + r) (C := (K * ‖(Pi.single i 1 : ι → ℝ)‖) ^ 2) (fun n => (((ψs n).cpd i).pow 2).measurable) (fun n x hx j => ?_) (fun n x => ?_) ?_
    --> n : ℕ;  x : ι → ℝ;  hx : pd (ψ n) i x ^ 2 ≠ 0;  j : ι  ⊢ |x j| ≤ 1 + r
    · have : x ∈ tsupport (ψ n) := support_fderiv_subset ℝ fun h => hx (by simp [pd, h])
      exact closure_minimal (t := {x : ι → ℝ | |x j| ≤ 1 + r}) (fun x hx => ψr n x hx j) (isClosed_le (by fun_prop) continuous_const) this
    --> n : ℕ;  x : ι → ℝ  ⊢ |pd (ψ n) i x ^ 2| ≤ (↑K * ‖Pi.single i 1‖) ^ 2
    · rw [hd]; /-> ⊢ |((B n).normed volume ⋆[ContinuousLinearMap.lsmul ℝ ℝ, volume] g i) x ^ 2| ≤ (↑K * ‖Pi.single i 1‖) ^ 2 -/ exact bd _ _ (fun x => norm_lineDeriv_le_of_lipschitz ℝ hK) n x
    --> ⊢ ∀ᵐ (x : ι → ℝ), Tendsto (fun x_1 => pd (ψ x_1) i x ^ 2) atTop (𝓝 (g i x ^ 2))
    · filter_upwards [ContDiffBump.ae_convolution_tendsto_right_of_locallyIntegrable (φ := B) (K := 2) εt
        (.of_forall fun n => by simp only [B]; linarith) (hK.locallyIntegrable_lineDeriv (μ := volume) (Pi.single i 1))] with x hx
      --> x : ι → ℝ
      --> hx : Tendsto (fun i_1 => ((B i_1).normed volume ⋆[ContinuousLinearMap.lsmul ℝ ℝ, volume] fun x => lineDeriv ℝ φ x (Pi.single i 1)) x) atTop (𝓝 (lineDeriv ℝ φ x (Pi.single i 1)))
      simp only [hd]; /-> ⊢ Tendsto (fun x_1 => ((B x_1).normed volume ⋆[ContinuousLinearMap.lsmul ℝ ℝ, volume] g i) x ^ 2) atTop (𝓝 (g i x ^ 2)) -/ exact hx.pow 2
  obtain ⟨n, hn⟩ := ((((tendsto_finsetSum univ fun i _ => l2 i).div_const 2).add l1).eventually (gt_mem_nhds he)).exists
  --> n : ℕ;  hn : ((∑ c, ∫ (x : ι → ℝ), pd (ψ n) c x ^ 2) / 2 + Pot b σ fun x => ψ n x ^ 2) < 0
  exact ⟨ψ n, ψs n, hn⟩
end UB
end

/-! # Continuous matrix product states as trial functions -/
noncomputable section
namespace UB
open Function Finset Filter Topology

variable {𝔸 : Type} [NormedRing 𝔸] [NormedAlgebra ℝ 𝔸] [CompleteSpace 𝔸] [StarRing 𝔸] [NormedStarGroup 𝔸] [StarModule ℝ 𝔸]

theorem exists_sorted (m : Multiset (ℝ × 𝔸)) : ∃ l : List (ℝ × 𝔸), (l : Multiset _) = m ∧ l.Pairwise fun a b => b.1 ≤ a.1 := by
  refine ⟨m.toList.mergeSort fun a b => b.1 ≤ a.1, (Multiset.coe_eq_coe.2 (List.mergeSort_perm _ _)).trans m.coe_toList, ?_⟩
  --> ⊢ List.Pairwise (fun a b => b.1 ≤ a.1) (m.toList.mergeSort fun a b => decide (b.1 ≤ a.1))
  simpa using List.pairwise_mergeSort (le := fun a b : ℝ × 𝔸 => b.1 ≤ a.1) (by grind) (by grind) m.toList

/-- The product of the matrices, in order of decreasing position. -/
def ordered (m : Multiset (ℝ × 𝔸)) : 𝔸 := ((exists_sorted m).choose.map Prod.snd).prod
def Comm (m : Multiset (ℝ × 𝔸)) : Prop := ∀ a ∈ m, ∀ b ∈ m, a.1 = b.1 → Commute a.2 b.2

theorem sorted_unique (l : List (ℝ × 𝔸)) : ∀ l' : List (ℝ × 𝔸), l.Perm l' → l.Pairwise (fun a b => b.1 ≤ a.1) →
    l'.Pairwise (fun a b => b.1 ≤ a.1) → Comm (l : Multiset (ℝ × 𝔸)) → (l'.map Prod.snd).prod = (l.map Prod.snd).prod := by
  induction l with
  --> ⊢ ∀ (l' : List (ℝ × 𝔸)), [].Perm l' → List.Pairwise (fun a b => b.1 ≤ a.1) [] → … → Comm ↑[] → (List.map Prod.snd l').prod = (List.map Prod.snd []).prod
  | nil => intro l' h; /-> l' : List (ℝ × 𝔸);  h : [].Perm l' -/ simp [h.nil_eq.symm]
  | cons a l ih =>
    --> a : ℝ × 𝔸
    --> ih : ∀ (l' : List (ℝ × 𝔸)), l.Perm l' → List.Pairwise (fun a b => b.1 ≤ a.1) l → List.Pairwise (fun a b => b.1 ≤ a.1) l' → Comm ↑l → (List.map Prod.snd l').prod = (List.map Prod.snd l).prod
    --> ⊢ ∀ (l' : List (ℝ × 𝔸)), (a :: l).Perm l' → List.Pairwise (fun a b => b.1 ≤ a.1) (a :: l) → … → Comm ↑(a :: l) → (List.map Prod.snd l').prod = (List.map Prod.snd (a :: l)).prod
    intro l' h s1 s2 hc
    --> l' : List (ℝ × 𝔸);  h : (a :: l).Perm l';  s1 : List.Pairwise (fun a b => b.1 ≤ a.1) (a :: l)
    --> s2 : List.Pairwise (fun a b => b.1 ≤ a.1) l';  hc : Comm ↑(a :: l)
    obtain ⟨p, q, rfl⟩ := List.append_of_mem (h.subset List.mem_cons_self)
    --> p q : List (ℝ × 𝔸);  h : (a :: l).Perm (p ++ a :: q)
    --> s2 : List.Pairwise (fun a b => b.1 ≤ a.1) (p ++ a :: q)
    --> ⊢ (List.map Prod.snd (p ++ a :: q)).prod = (List.map Prod.snd (a :: l)).prod
    have e := ih (p ++ q) (h.trans List.perm_middle).cons_inv s1.tail (s2.sublist (by simp))
      fun x hx y hy => hc x (List.mem_cons_of_mem _ hx) y (List.mem_cons_of_mem _ hy)
    --> e : (List.map Prod.snd (p ++ q)).prod = (List.map Prod.snd l).prod
    have c : Commute a.2 (p.map Prod.snd).prod := Commute.list_prod_right _ _ (List.forall_mem_map.2 fun x hx => by
      --> x : ℝ × 𝔸;  hx : x ∈ p  ⊢ Commute a.2 x.2
      have hm : x ∈ a :: l := h.symm.subset (by simp [hx])
      refine hc a List.mem_cons_self x hm (le_antisymm ((List.pairwise_append.1 s2).2.2 x hx a List.mem_cons_self) ?_)
      --> ⊢ x.1 ≤ a.1
      rcases List.mem_cons.1 hm with rfl | hm
      --> s1 : List.Pairwise (fun a b => b.1 ≤ a.1) (x :: l);  hc : Comm ↑(x :: l)
      --> h : (x :: l).Perm (p ++ x :: q);  s2 : List.Pairwise (fun a b => b.1 ≤ a.1) (p ++ x :: q)
      --> hm : x ∈ x :: l  ⊢ x.1 ≤ x.1
      exacts [le_rfl, (List.pairwise_cons.1 s1).1 x hm])
    simp only [List.map_cons, List.prod_cons, ← e, List.map_append, List.prod_append, ← mul_assoc, c.eq]

theorem ordered_eq {m : Multiset (ℝ × 𝔸)} (hc : Comm m) (l : List (ℝ × 𝔸)) (h : (l : Multiset _) = m) (hs : l.Pairwise fun a b => b.1 ≤ a.1) :
    ordered m = (l.map Prod.snd).prod :=
  sorted_unique l _ (Multiset.coe_eq_coe.1 (h.trans (exists_sorted m).choose_spec.1.symm)) hs (exists_sorted m).choose_spec.2 (h ▸ hc)

theorem ordered_cons {m : Multiset (ℝ × 𝔸)} {a : ℝ × 𝔸} (hc : Comm (a ::ₘ m)) (h : ∀ b ∈ m, b.1 ≤ a.1) : ordered (a ::ₘ m) = a.2 * ordered m := by
  obtain ⟨h1, h2⟩ := (exists_sorted m).choose_spec
  --> h1 : ↑⋯.choose = m;  h2 : List.Pairwise (fun a b => b.1 ≤ a.1) ⋯.choose
  exact ordered_eq hc (a :: (exists_sorted m).choose) (congrArg (a ::ₘ ·) h1) (h2.cons fun b hb => h b (by rw [← h1]; /-> b : ℝ × 𝔸;  hb : b ∈ ⋯.choose  ⊢ b ∈ ↑⋯.choose -/ exact hb))

theorem ordered_merge {m : Multiset (ℝ × 𝔸)} {t : ℝ} {A B : 𝔸} (hc : Comm ((t, A) ::ₘ (t, B) ::ₘ m)) :
    ordered ((t, A) ::ₘ (t, B) ::ₘ m) = ordered ((t, A * B) ::ₘ m) := by
  obtain ⟨l, ⟨h1, h2⟩, h3⟩ : ∃ l : List (ℝ × 𝔸), ((l : Multiset _) = (t, A * B) ::ₘ m ∧ l.Pairwise fun a b => b.1 ≤ a.1) ∧
    ordered ((t, A * B) ::ₘ m) = (l.map Prod.snd).prod := ⟨_, (exists_sorted _).choose_spec, rfl⟩
  --> l : List (ℝ × 𝔸);  h3 : ordered ((t, A * B) ::ₘ m) = (List.map Prod.snd l).prod
  --> h1 : ↑l = (t, A * B) ::ₘ m;  h2 : List.Pairwise (fun a b => b.1 ≤ a.1) l
  obtain ⟨p, q, rfl⟩ := List.append_of_mem (a := (t, A * B)) (l := l) (by rw [← Multiset.mem_coe, h1]; /-> ⊢ (t, A * B) ∈ (t, A * B) ::ₘ m -/ simp)
  --> p q : List (ℝ × 𝔸);  h3 : ordered ((t, A * B) ::ₘ m) = (List.map Prod.snd (p ++ (t, A * B) :: q)).prod
  --> h1 : ↑(p ++ (t, A * B) :: q) = (t, A * B) ::ₘ m
  --> h2 : List.Pairwise (fun a b => b.1 ≤ a.1) (p ++ (t, A * B) :: q)
  obtain rfl : ((p ++ q : List _) : Multiset _) = m := (Multiset.cons_inj_right _).1 ((Multiset.coe_eq_coe.2 List.perm_middle).symm.trans h1)
  --> hc : Comm ((t, A) ::ₘ (t, B) ::ₘ ↑(p ++ q))
  --> h3 : ordered ((t, A * B) ::ₘ ↑(p ++ q)) = (List.map Prod.snd (p ++ (t, A * B) :: q)).prod
  --> h1 : ↑(p ++ (t, A * B) :: q) = (t, A * B) ::ₘ ↑(p ++ q)
  --> ⊢ ordered ((t, A) ::ₘ (t, B) ::ₘ ↑(p ++ q)) = ordered ((t, A * B) ::ₘ ↑(p ++ q))
  rw [h3, ordered_eq hc (p ++ (t, A) :: (t, B) :: q) (Multiset.coe_eq_coe.2 (List.perm_middle.trans (List.perm_middle.cons _)))]
  --> ⊢ (List.map Prod.snd (p ++ (t, A) :: (t, B) :: q)).prod = (List.map Prod.snd (p ++ (t, A * B) :: q)).prod
  · simp [mul_assoc]
  --> ⊢ List.Pairwise (fun a b => b.1 ≤ a.1) (p ++ (t, A) :: (t, B) :: q)
  · simp only [List.pairwise_append, List.pairwise_cons, List.forall_mem_cons] at h2 ⊢; /-> h2 : List.Pairwise (fun a b => b.1 ≤ a.1) p ∧ ((∀ a' ∈ q, a'.1 ≤ t) ∧ List.Pairwise (fun a b => b.1 ≤ a.1) q) ∧ ∀ a ∈ p, t ≤ a.1 ∧ ∀ x ∈ q, x.1 ≤ a.1  ⊢ List.Pairwise (fun a b => b.1 ≤ a.1) p ∧ ((t ≤ t ∧ ∀ x ∈ q, x.1 ≤ t) ∧ (∀ x ∈ q, x.1 ≤ t) ∧ List.Pairwise (fun a b => b.1 ≤ a.1) q) ∧ ∀ a ∈ p, t ≤ a.1 ∧ t ≤ a.1 ∧ ∀ x ∈ q, x.1 ≤ a.1 -/ grind

variable {N : ℕ}
def TO (x : Fin N → ℝ) (M : Fin N → 𝔸) : 𝔸 := ordered (∑ i, {(x i, M i)})
def Com (x : Fin N → ℝ) (M : Fin N → 𝔸) : Prop := ∀ i j, x i = x j → Commute (M i) (M j)

theorem Com.comm {x : Fin N → ℝ} {M : Fin N → 𝔸} (h : Com x M) : Comm (∑ i, {(x i, M i)}) := by
  intro a ha b hb
  --> a : ℝ × 𝔸;  ha : a ∈ ∑ i, {(x i, M i)};  b : ℝ × 𝔸;  hb : b ∈ ∑ i, {(x i, M i)}
  --> ⊢ a.1 = b.1 → Commute a.2 b.2
  simp only [Multiset.mem_sum, mem_univ, true_and, Multiset.mem_singleton] at ha hb
  --> ha : ∃ i, a = (x i, M i);  hb : ∃ i, b = (x i, M i)
  obtain ⟨i, rfl⟩ := ha
  --> i : Fin N  ⊢ (x i, M i).1 = b.1 → Commute (x i, M i).2 b.2
  obtain ⟨j, rfl⟩ := hb
  --> j : Fin N  ⊢ (x i, M i).1 = (x j, M j).1 → Commute (x i, M i).2 (x j, M j).2
  exact h i j

theorem com_inj {x : Fin N → ℝ} (h : Injective x) (M : Fin N → 𝔸) : Com x M := fun i j e => by rw [h e]

theorem TO_max {x : Fin (N + 1) → ℝ} {M : Fin (N + 1) → 𝔸} (h : Com x M) (j : Fin (N + 1)) (hj : ∀ k, x (j.succAbove k) ≤ x j) :
    TO x M = M j * TO (fun k => x (j.succAbove k)) fun k => M (j.succAbove k) := by
  have := h.comm
  --> this : Comm (∑ i, {(x i, M i)})
  unfold TO
  --> ⊢ ordered (∑ i, {(x i, M i)}) = M j * ordered (∑ i, {((fun k => x (j.succAbove k)) i, (fun k => M (j.succAbove k)) i)})
  rw [Fin.sum_univ_succAbove _ j, Multiset.singleton_add] at this ⊢
  --> this : Comm ((x j, M j) ::ₘ ∑ i, {(x (j.succAbove i), M (j.succAbove i))})
  --> ⊢ ordered ((x j, M j) ::ₘ ∑ i, {(x (j.succAbove i), M (j.succAbove i))}) = …
  refine ordered_cons this fun b hb => ?_
  --> b : ℝ × 𝔸;  hb : b ∈ ∑ i, {(x (j.succAbove i), M (j.succAbove i))}  ⊢ b.1 ≤ (x j, M j).1
  simp only [Multiset.mem_sum, mem_univ, true_and, Multiset.mem_singleton] at hb
  --> hb : ∃ i, b = (x (j.succAbove i), M (j.succAbove i))
  obtain ⟨k, rfl⟩ := hb
  --> k : Fin N  ⊢ (x (j.succAbove k), M (j.succAbove k)).1 ≤ (x j, M j).1
  exact hj k

def Sorts (l : List (Fin N)) (x : Fin N → ℝ) : Prop := (l : Multiset _) = (univ : Finset (Fin N)).val ∧ l.Pairwise fun a b => x b ≤ x a

theorem exists_sorts (x : Fin N → ℝ) : ∃ l, Sorts l x := by
  refine ⟨(List.finRange N).mergeSort fun a b => x b ≤ x a, Multiset.coe_eq_coe.2 (List.mergeSort_perm _ _), ?_⟩
  --> ⊢ List.Pairwise (fun a b => x b ≤ x a) ((List.finRange N).mergeSort fun a b => decide (x b ≤ x a))
  simpa using List.pairwise_mergeSort (le := fun a b => x b ≤ x a) (by grind) (by grind) (List.finRange N)

theorem Sorts.eq {l : List (Fin N)} {x : Fin N → ℝ} (h : Sorts l x) {M : Fin N → 𝔸} (hc : Com x M) : TO x M = (l.map M).prod := by
  rw [TO, ordered_eq hc.comm (l.map fun i => (x i, M i)) _ (List.pairwise_map.2 h.2), List.map_map]; /-> ⊢ (List.map (Prod.snd ∘ fun i => (x i, M i)) l).prod = (List.map M l).prod -/ rfl
  --> ⊢ ↑(List.map (fun i => (x i, M i)) l) = ∑ i, {(x i, M i)}
  rw [← Multiset.map_coe, h.1, ← Multiset.sum_map_singleton (Multiset.map _ _), Multiset.map_map]; /-> ⊢ (Multiset.map ((fun a => {a}) ∘ fun i => (x i, M i)) univ.val).sum = ∑ i, {(x i, M i)} -/ rfl

theorem sorts_near (x : Fin N → ℝ) : ∀ᶠ y in 𝓝 x, ∀ i j, x i < x j → y i < y j := by
  simp only [eventually_all]
  --> ⊢ ∀ (i i_1 : Fin N), x i < x i_1 → ∀ᶠ (x : Fin N → ℝ) in 𝓝 x, x i < x i_1
  exact fun i j h => (continuous_apply i).continuousAt.eventually_lt (continuous_apply j).continuousAt h

theorem lipschitz_local {E F : Type} [NormedAddCommGroup E] [NormedSpace ℝ E] [NormedAddCommGroup F] {f : E → F} {K : NNReal}
    (h : ∀ x, ∀ᶠ y in 𝓝 x, ‖f y - f x‖ ≤ K * ‖y - x‖) : LipschitzWith K f := by
  have hc : Continuous f := continuous_iff_continuousAt.2 fun x => tendsto_iff_norm_sub_tendsto_zero.2
    (squeeze_zero' (.of_forall fun _ => norm_nonneg _) (h x) (by simpa using (tendsto_norm_sub_self x).const_mul (K : ℝ)))
  refine LipschitzWith.of_dist_le_mul fun y x => ?_
  --> y x : E  ⊢ dist (f y) (f x) ≤ ↑K * dist y x
  let p := fun t : ℝ => x + t • (y - x)
  have cp : Continuous p := by fun_prop
  have := image_le_of_liminf_slope_right_le_deriv_boundary (f := fun t => ‖f (p t) - f x‖) (a := 0) (b := 1) (B := fun t => K * ‖y - x‖ * t)
    (B' := fun _ => K * ‖y - x‖) (by fun_prop) (by simp [p]) (by fun_prop) (fun t _ => (hasDerivAt_const_mul _).hasDerivWithinAt) (fun t _ r hr => by
      --> t : ℝ;  x✝ : t ∈ Set.Ico 0 1;  r : ℝ;  hr : ↑K * ‖y - x‖ < r
      --> ⊢ ∃ᶠ (z : ℝ) in 𝓝[>] t, slope (fun t => ‖f (p t) - f x‖) t z < r
      refine Eventually.frequently ?_
      --> ⊢ ∀ᶠ (x_1 : ℝ) in 𝓝[>] t, slope (fun t => ‖f (p t) - f x‖) t x_1 < r
      filter_upwards [self_mem_nhdsWithin, nhdsWithin_le_nhds ((cp.tendsto t).eventually (h (p t)))] with s (hs : t < s) (h1 : ‖_‖ ≤ _)
      --> s : ℝ;  hs : t < s;  h1 : ‖f (p s) - f (p t)‖ ≤ ↑K * ‖p s - p t‖
      --> ⊢ slope (fun t => ‖f (p t) - f x‖) t s < r
      have h2 := norm_sub_norm_le (f (p s) - f x) (f (p t) - f x)
      --> h2 : ‖f (p s) - f x‖ - ‖f (p t) - f x‖ ≤ ‖f (p s) - f x - (f (p t) - f x)‖
      rw [sub_sub_sub_cancel_right] at h2
      --> h2 : ‖f (p s) - f x‖ - ‖f (p t) - f x‖ ≤ ‖f (p s) - f (p t)‖
      rw [show p s - p t = (s - t) • (y - x) by simp [p, sub_smul], norm_smul, Real.norm_of_nonneg (by linarith)] at h1
      --> h1 : ‖f (p s) - f (p t)‖ ≤ ↑K * ((s - t) * ‖y - x‖)
      rw [slope_def_field, div_lt_iff₀ (by linarith)]
      --> ⊢ ‖f (p s) - f x‖ - ‖f (p t) - f x‖ < r * (s - t)
      nlinarith) (x := 1) (by simp)
  --> this : ‖f (p 1) - f x‖ ≤ ↑K * ‖y - x‖ * 1
  simpa [p, dist_eq_norm] using this

def Wave (M : Fin N → ℝ → 𝔸) (x : Fin N → ℝ) : 𝔸 := TO x fun i => M i (x i)

theorem Wave_lip {M : Fin N → ℝ → 𝔸} (hc : ∀ i j t, Commute (M i t) (M j t)) (C : NNReal) (h1 : ∀ i t, ‖M i t‖ ≤ C) (h2 : ∀ i, LipschitzWith C (M i)) :
    ∃ K, LipschitzWith K (Wave M) := by
  have hl : ∀ (x y : Fin N → ℝ) (l : List (Fin N)), ‖(l.map fun i => M i (x i)).prod‖ ≤ ‖(1 : 𝔸)‖ * C ^ l.length ∧
      ‖(l.map fun i => M i (y i)).prod - (l.map fun i => M i (x i)).prod‖ ≤ l.length * ‖(1 : 𝔸)‖ * C ^ l.length * ‖y - x‖ := fun x y l => by
    --> x y : Fin N → ℝ;  l : List (Fin N)
    --> ⊢ ‖(List.map (fun i => M i (x i)) l).prod‖ ≤ ‖1‖ * ↑C ^ l.length ∧ ‖(List.map (fun i => M i (y i)) l).prod - (List.map (fun i => M i (x i)) l).prod‖ ≤ ↑l.length * ‖1‖ * ↑C ^ l.length * ‖y - x‖
    induction l with
    --> ⊢ ‖(List.map (fun i => M i (x i)) []).prod‖ ≤ ‖1‖ * ↑C ^ [].length ∧ ‖(List.map (fun i => M i (y i)) []).prod - (List.map (fun i => M i (x i)) []).prod‖ ≤ ↑[].length * ‖1‖ * ↑C ^ [].length * ‖y - x‖
    | nil => simp
    | cons a l ih =>
      --> a : Fin N
      --> ih : ‖(List.map (fun i => M i (x i)) l).prod‖ ≤ ‖1‖ * ↑C ^ l.length ∧ ‖(List.map (fun i => M i (y i)) l).prod - (List.map (fun i => M i (x i)) l).prod‖ ≤ ↑l.length * ‖1‖ * ↑C ^ l.length * ‖y - x‖
      --> ⊢ ‖(List.map (fun i => M i (x i)) (a :: l)).prod‖ ≤ ‖1‖ * ↑C ^ (a :: l).length ∧ ‖(List.map (fun i => M i (y i)) (a :: l)).prod - (List.map (fun i => M i (x i)) (a :: l)).prod‖ ≤ ↑(a :: l).length * ‖1‖ * ↑C ^ (a :: l).length * ‖y - x‖
      simp only [List.map_cons, List.prod_cons, List.length_cons]
      --> ⊢ ‖M a (x a) * (List.map (fun i => M i (x i)) l).prod‖ ≤ ‖1‖ * ↑C ^ (l.length + 1) ∧ ‖M a (y a) * (List.map (fun i => M i (y i)) l).prod - M a (x a) * (List.map (fun i => M i (x i)) l).prod‖ ≤ ↑(l.length + 1) * ‖1‖ * ↑C ^ (l.length + 1) * ‖y - x‖
      refine ⟨(norm_mul_le_of_le (h1 _ _) ih.1).trans_eq (by ring), ?_⟩
      --> ⊢ ‖M a (y a) * (List.map (fun i => M i (y i)) l).prod - M a (x a) * (List.map (fun i => M i (x i)) l).prod‖ ≤ ↑(l.length + 1) * ‖1‖ * ↑C ^ (l.length + 1) * ‖y - x‖
      rw [show ∀ a b c d : 𝔸, a * b - c * d = a * (b - d) + (a - c) * d from fun _ _ _ _ => by noncomm_ring]
      --> ⊢ ‖M a (y a) * (… - …) + (M a (y a) - M a (x a)) * (List.map (fun i => M i (x i)) l).prod‖ ≤ …
      have : ‖M a (y a) - M a (x a)‖ ≤ C * ‖y - x‖ := ((h2 a).norm_sub_le _ _).trans (mul_le_mul_of_nonneg_left (norm_le_pi_norm (y - x) a) C.2)
      exact (norm_add_le_of_le (norm_mul_le_of_le (h1 _ _) ih.2) (norm_mul_le_of_le this ih.1)).trans_eq (by push_cast; /-> ⊢ ↑C * (↑l.length * ‖1‖ * ↑C ^ l.length * ‖y - x‖) + ↑C * ‖y - x‖ * (‖1‖ * ↑C ^ l.length) = (↑l.length + 1) * ‖1‖ * ↑C ^ (l.length + 1) * ‖y - x‖ -/ ring)
  refine ⟨N * ‖(1 : 𝔸)‖₊ * C ^ N, lipschitz_local fun x => ?_⟩
  --> x : Fin N → ℝ  ⊢ ∀ᶠ (y : Fin N → ℝ) in 𝓝 x, ‖Wave M y - Wave M x‖ ≤ ↑(↑N * ‖1‖₊ * C ^ N) * ‖y - x‖
  filter_upwards [sorts_near x] with y hy
  --> y : Fin N → ℝ;  hy : ∀ (i j : Fin N), x i < x j → y i < y j
  obtain ⟨l, h⟩ := exists_sorts y
  --> l : List (Fin N);  h : Sorts l y
  have h' : Sorts l x := ⟨h.1, h.2.imp fun hab => not_lt.1 fun hlt => (hy _ _ hlt).not_ge hab⟩
  have len : l.length = N := by simpa using congrArg Multiset.card h.1
  rw [Wave, Wave, h.eq fun i j e => by simpa only [e] using hc i j _, h'.eq fun i j e => by simpa only [e] using hc i j _]
  --> ⊢ ‖(List.map (fun i => M i (y i)) l).prod - (List.map (fun i => M i (x i)) l).prod‖ ≤ ↑(↑N * ‖1‖₊ * C ^ N) * ‖y - x‖
  simpa [len] using (hl x y l).2

theorem Wave_deriv {M : Fin N → ℝ → 𝔸} {S : Fin N → ℝ → 𝔸} (h : ∀ i t, HasDerivAt (M i) (S i t) t) {x : Fin N → ℝ} (hx : Injective x) (i : Fin N) :
    HasLineDerivAt ℝ (Wave M) (Wave (fun k => if k = i then S k else M k) x) x (Pi.single i 1) := by
  obtain ⟨l, hl⟩ := exists_sorts x
  --> l : List (Fin N);  hl : Sorts l x
  obtain ⟨p, q, rfl⟩ := List.append_of_mem (a := i) (l := l) (by rw [← Multiset.mem_coe, hl.1]; /-> ⊢ i ∈ univ.val -/ simp)
  --> p q : List (Fin N);  hl : Sorts (p ++ i :: q) x
  have nd : (p ++ i :: q).Nodup := by rw [← Multiset.coe_nodup, hl.1]; /-> ⊢ univ.val.Nodup -/ exact univ.nodup
  have key : ∀ m : Fin N → 𝔸, (∀ k ≠ i, m k = M k (x k)) → ((p ++ i :: q).map m).prod =
      (p.map fun k => M k (x k)).prod * (m i * (q.map fun k => M k (x k)).prod) := fun m hm => by
    --> m : Fin N → 𝔸;  hm : ∀ (k : Fin N), k ≠ i → m k = M k (x k)
    --> ⊢ (List.map m (p ++ i :: q)).prod = (List.map (fun k => M k (x k)) p).prod * (m i * (List.map (fun k => M k (x k)) q).prod)
    simp only [List.map_append, List.prod_append, List.map_cons, List.prod_cons]
    --> ⊢ (List.map m p).prod * (m i * (List.map m q).prod) = …
    rw [List.map_congr_left (l := p) fun k hk => hm k (by grind), List.map_congr_left (l := q) fun k hk => hm k (by grind)]
  rw [Wave, hl.eq (com_inj hx _), key _ fun k hk => by simp [hk]]
  --> ⊢ HasLineDerivAt ℝ (Wave M) ((List.map (fun k => M k (x k)) p).prod * ((if i = i then S i else M i) (x i) * (List.map (fun k => M k (x k)) q).prod)) x (Pi.single i 1)
  simp only [if_true]
  --> ⊢ HasLineDerivAt ℝ (Wave M) (… * (S i (x i) * …)) x (Pi.single i 1)
  refine (((HasDerivAt.comp_const_add (x i) 0 (by simpa using h i (x i))).mul_const _).const_mul _).congr_of_eventuallyEq ?_
  --> ⊢ (fun t => Wave M (x + t • Pi.single i 1)) =ᶠ[𝓝 0] fun y => … * (M i (x i + y) * …)
  filter_upwards [(Continuous.tendsto' (f := fun t : ℝ => x + t • Pi.single i 1) (by fun_prop) 0 x (by simp)).eventually (sorts_near x)] with t ht
  --> t : ℝ;  ht : ∀ (i_1 j : Fin N), x i_1 < x j → (x + t • Pi.single i 1) i_1 < (x + t • Pi.single i 1) j
  --> ⊢ Wave M (x + t • Pi.single i 1) = … * (M i (x i + t) * …)
  have s : Sorts (p ++ i :: q) (x + t • Pi.single i 1) := ⟨hl.1, hl.2.imp fun hab => hab.lt_or_eq.elim (fun h => (ht _ _ h).le) fun h => by rw [hx h]⟩
  rw [Wave, s.eq (com_inj (fun a b e => hx (le_antisymm (not_lt.1 fun h => (ht _ _ h).ne' e) (not_lt.1 fun h => (ht _ _ h).ne e))) _), key _ fun k hk => by simp [hk]]
  --> ⊢ … * (M i ((x + t • Pi.single i 1) i) * …) = (List.map (fun k => M k (x k)) p).prod * (M i (x i + t) * (List.map (fun k => M k (x k)) q).prod)
  simp

theorem Wave_zero {M : Fin N → ℝ → 𝔸} {x : Fin N → ℝ} (i : Fin N) (h : M i (x i) = 0) : Wave M x = 0 := by
  refine List.prod_eq_zero (List.mem_map.2 ⟨(x i, M i (x i)), ?_, h⟩)
  --> ⊢ (x i, M i (x i)) ∈ ⋯.choose
  rw [← Multiset.mem_coe, (exists_sorted _).choose_spec.1]
  --> ⊢ (x i, M i (x i)) ∈ ∑ i, {(x i, (fun i => M i (x i)) i)}
  exact Multiset.mem_sum.2 ⟨i, by simp⟩

def sq (P : 𝔸) : 𝔸 := P * star P
def conj (P ρ : 𝔸) : 𝔸 := P * ρ * star P

def Dy : (N : ℕ) → (Fin N → ℝ → 𝔸) → ℝ → 𝔸
  | 0, _, _ => 1
  | N + 1, M, y => ∑ j, ∫ t in (0 : ℝ)..y, conj (M j t) (Dy N (fun k => M (j.succAbove k)) t)

theorem Dy_cont : ∀ (N : ℕ) (M : Fin N → ℝ → 𝔸), (∀ i, Continuous (M i)) → Continuous (Dy N M)
  | 0, _, _ => continuous_const
  | N + 1, _, h => continuous_finsetSum _ fun j _ => intervalIntegral.continuous_primitive
    (((h j).mul (Dy_cont N _ fun _ => h _)).mul (h j).star).intervalIntegrable _

theorem Dy_deriv {M : Fin (N + 1) → ℝ → 𝔸} (h : ∀ i, Continuous (M i)) (t : ℝ) :
    HasDerivAt (Dy (N + 1) M) (∑ j, conj (M j t) (Dy N (fun k => M (j.succAbove k)) t)) t :=
  HasDerivAt.fun_sum fun j _ => ((((h j).mul (Dy_cont N _ fun _ => h _)).mul (h j).star).integral_hasStrictDerivAt 0 t).hasDerivAt

def box (N : ℕ) (y : ℝ) : Set (Fin N → ℝ) := Set.univ.pi fun _ => Set.Ioo 0 y
theorem box_meas (N : ℕ) (y : ℝ) : MeasurableSet (box N y) := .univ_pi fun _ => measurableSet_Ioo

theorem Wave_int {M : Fin N → ℝ → 𝔸} (h : ∀ i, Continuous (M i)) (y : ℝ) : IntegrableOn (fun x => sq (Wave M x)) (box N y) := by
  have : IntegrableOn (fun x => sq (Wave M x)) (⋃ r : Fin N → Fin N → Prop, box N y ∩ {x | ∀ i j, x i ≤ x j ↔ r i j}) := by
    refine integrableOn_finite_iUnion.2 fun r => ?_
    --> r : Fin N → Fin N → Prop
    --> ⊢ IntegrableOn (fun x => sq (Wave M x)) (box N y ∩ {x | ∀ (i j : Fin N), x i ≤ x j ↔ r i j}) volume
    rcases Set.eq_empty_or_nonempty {x : Fin N → ℝ | ∀ i j, x i ≤ x j ↔ r i j} with e | ⟨z, hz⟩
    --> e : {x | ∀ (i j : Fin N), x i ≤ x j ↔ r i j} = ∅
    · simp [e]
    --> z : Fin N → ℝ;  hz : z ∈ {x | ∀ (i j : Fin N), x i ≤ x j ↔ r i j}
    obtain ⟨l, hl⟩ := exists_sorts z
    --> l : List (Fin N);  hl : Sorts l z
    have c : Continuous fun x : Fin N → ℝ => (l.map fun i => M i (x i)).prod := continuous_list_prod l fun i _ => (h i).comp (continuous_apply i)
    refine (((c.mul c.star).continuousOn.integrableOn_compact (isCompact_univ_pi fun _ => isCompact_Icc (a := 0) (b := y))).mono_set
      fun x hx i hi => Set.Ioo_subset_Icc_self (hx.1 i hi)).congr_fun_ae ?_
    --> ⊢ ((fun x => (List.map (fun i => M i (x i)) l).prod) * fun x => star (List.map (fun i => M i (x i)) l).prod) =ᵐ[volume.restrict …] fun x => sq (Wave M x)
    have m : MeasurableSet {x : Fin N → ℝ | ∀ i j, x i ≤ x j ↔ r i j} := Measurable.setOf (by fun_prop)
    filter_upwards [ae_restrict_mem ((box_meas N y).inter m), ae_restrict_of_ae (LB.ae_inj N)] with x hx hi
    --> x : Fin N → ℝ;  hx : x ∈ box N y ∩ {x | ∀ (i j : Fin N), x i ≤ x j ↔ r i j};  hi : Injective x
    --> ⊢ … x = sq (Wave M x)
    rw [Wave, Sorts.eq (l := l) ⟨hl.1, hl.2.imp fun hab => (hx.2 _ _).2 ((hz _ _).1 hab)⟩ (com_inj hi _)]; /-> ⊢ … = sq (List.map (fun i => M i (x i)) l).prod -/ rfl
  exact this.mono_set fun x hx => Set.mem_iUnion.2 ⟨fun i j => x i ≤ x j, hx, fun _ _ => Iff.rfl⟩

theorem int_insert {V : Type} [NormedAddCommGroup V] [NormedSpace ℝ V] (j : Fin (N + 1)) {f : (Fin (N + 1) → ℝ) → V} (hf : Integrable f) :
    ∫ x, f x = ∫ t, ∫ z, f (j.insertNth t z) := by
  have m := (volume_preserving_piFinSuccAbove (fun _ : Fin (N + 1) => ℝ) j).symm
  --> m : MeasurePreserving (⇑(MeasurableEquiv.piFinSuccAbove (fun x => ℝ) j).symm) volume volume
  rw [← m.integral_comp']
  --> ⊢ ∫ (x : ℝ × (Fin N → ℝ)), f ((MeasurableEquiv.piFinSuccAbove (fun x => ℝ) j).symm x) ∂volume = …
  exact integral_prod _ (m.integrable_comp_of_integrable hf)

theorem Dy_eq (N : ℕ) : ∀ (M : Fin N → ℝ → 𝔸), (∀ i, Continuous (M i)) → ∀ y, 0 ≤ y → ∫ x in box N y, sq (Wave M x) = Dy N M y := by
  induction N with
  | zero =>
    --> ⊢ ∀ (M : Fin 0 → ℝ → 𝔸), (∀ (i : Fin 0), …) → ∀ (y : ℝ), 0 ≤ y → ∫ (x : Fin 0 → ℝ) in box 0 y, sq (Wave M x) = Dy 0 M y
    intro M _ y _
    --> M : Fin 0 → ℝ → 𝔸
    --> a✝¹ : ∀ (i : Fin 0), Continuous[_, PseudoMetricSpace.toUniformSpace.toTopologicalSpace] (M i);  y : ℝ
    --> a✝ : 0 ≤ y
    have : ∀ x, Wave M x = 1 := fun x => Sorts.eq (l := []) ⟨rfl, .nil⟩ fun i => i.elim0
    simp [this, sq, Dy, box, Measure.real, volume_pi_pi]
  | succ N ih =>
    --> ih : ∀ (M : Fin N → ℝ → 𝔸), (∀ (i : Fin N), Continuous[_, PseudoMetricSpace.toUniformSpace.toTopologicalSpace] (M i)) → ∀ (y : ℝ), 0 ≤ y → ∫ (x : Fin N → ℝ) in box N y, sq (Wave M x) = Dy N M y
    --> ⊢ ∀ (M : Fin (N + 1) → ℝ → 𝔸), (∀ (i : Fin (N + 1)), …) → ∀ (y : ℝ), 0 ≤ y → ∫ (x : Fin (N + 1) → ℝ) in box (N + 1) y, sq (Wave M x) = Dy (N + 1) M y
    intro M h y hy
    --> M : Fin (N + 1) → ℝ → 𝔸
    --> h : ∀ (i : Fin (N + 1)), Continuous[_, PseudoMetricSpace.toUniformSpace.toTopologicalSpace] (M i)
    --> y : ℝ;  hy : 0 ≤ y
    let S := fun j : Fin (N + 1) => box (N + 1) y ∩ {x | ∀ k, x (j.succAbove k) < x j}
    have mS : ∀ j, MeasurableSet (S j) := fun j => (box_meas _ y).inter (Measurable.setOf (by fun_prop))
    have iS : ∀ j, IntegrableOn (fun x => sq (Wave M x)) (S j) := fun j => (Wave_int h y).mono_set Set.inter_subset_left
    rw [setIntegral_congr_set (t := ⋃ j, S j), integral_iUnion_fintype mS _ iS, Dy]
    --> ⊢ ∑ i, ∫ (x : Fin (N + 1) → ℝ) in S i, sq (Wave M x) ∂volume = ∑ j, ∫ (t : ℝ) in 0..y, conj (M j t) (Dy N (fun k => M (j.succAbove k)) t)
    · refine sum_congr rfl fun j _ => ?_
      --> j : Fin (N + 1);  x✝ : j ∈ univ  ⊢ ∫ (x : Fin (N + 1) → ℝ) in S j, sq (Wave M x) ∂volume = …
      let g := fun x : Fin (N + 1) → ℝ => conj (M j (x j)) (sq (Wave (fun k => M (j.succAbove k)) fun k => x (j.succAbove k)))
      have e : (fun x => sq (Wave M x)) =ᵐ[volume.restrict (S j)] g := by
        filter_upwards [ae_restrict_mem (mS j), ae_restrict_of_ae (LB.ae_inj _)] with x hx hi
        --> x : Fin (N + 1) → ℝ;  hx : x ∈ S j;  hi : Injective x  ⊢ sq (Wave M x) = g x
        rw [Wave, TO_max (com_inj hi _) j fun k => (hx.2 k).le]
        --> ⊢ sq (M j (x j) * TO (fun k => x (j.succAbove k)) fun k => M (j.succAbove k) (x (j.succAbove k))) = g x
        simp [g, sq, conj, Wave, mul_assoc]
      rw [integral_congr_ae e, ← integral_indicator (mS j), int_insert j (((iS j).congr_fun_ae e).integrable_indicator (mS j)),
        intervalIntegral.integral_of_le hy, integral_Ioc_eq_integral_Ioo, ← integral_indicator measurableSet_Ioo]
      --> ⊢ ∫ (t : ℝ) (z : Fin N → ℝ), (S j).indicator g (j.insertNth t z) = ∫ (x : ℝ), (Set.Ioo 0 y).indicator (fun t => …) x ∂volume
      congr 1; ext t
      --> t : ℝ  ⊢ ∫ (z : Fin N → ℝ), (S j).indicator g (j.insertNth t z) = (Set.Ioo 0 y).indicator … t
      have mem : ∀ z, j.insertNth t z ∈ S j ↔ t ∈ Set.Ioo 0 y ∧ z ∈ box N t := fun z => by
        --> z : Fin N → ℝ  ⊢ j.insertNth t z ∈ S j ↔ t ∈ Set.Ioo 0 y ∧ z ∈ box N t
        simp only [S, box, Set.mem_inter_iff, Set.mem_univ_pi, Fin.forall_iff_succAbove j]
        --> ⊢ (j.insertNth t z j ∈ Set.Ioo 0 y ∧ ∀ (i : Fin N), j.insertNth t z (j.succAbove i) ∈ Set.Ioo 0 y) ∧ j.insertNth t z ∈ {x | ∀ (k : Fin N), x (j.succAbove k) < x j} ↔ t ∈ Set.Ioo 0 y ∧ ∀ (i : Fin N), z i ∈ Set.Ioo 0 t
        simp; /-> ⊢ (((0 < t ∧ t < y) ∧ ∀ (i : Fin N), 0 < z i ∧ z i < y) ∧ ∀ (k : Fin N), z k < t) ↔ (0 < t ∧ t < y) ∧ ∀ (i : Fin N), 0 < z i ∧ z i < t -/ grind
      classical
      by_cases ht : t ∈ Set.Ioo 0 y
      --> ht : t ∈ Set.Ioo 0 y
      · rw [Set.indicator_of_mem ht, ← ih _ (fun _ => h _) t ht.1.le]
        --> ⊢ … = conj (M j t) (∫ (x : Fin N → ℝ) in box N t, sq (Wave (fun x => M (j.succAbove x)) x))
        refine Eq.trans ?_ ((ContinuousLinearMap.mulLeftRight ℝ 𝔸 (M j t) (star (M j t))).integral_comp_comm (Wave_int (fun _ => h _) t))
        --> ⊢ … = ∫ (x : Fin N → ℝ) in box N t, (((ContinuousLinearMap.mulLeftRight ℝ 𝔸) (M j t)) (star (M j t))) (sq …)
        rw [← integral_indicator (box_meas _ _)]
        --> ⊢ … = ∫ (x : Fin N → ℝ), (box N t).indicator (fun x => …) x ∂volume
        congr 1; ext z
        --> z : Fin N → ℝ  ⊢ (S j).indicator g (j.insertNth t z) = (box N t).indicator … z
        simp only [Set.indicator_apply, mem, ht, true_and]; /-> ⊢ (if z ∈ box N t then g (j.insertNth t z) else 0) = if z ∈ box N t then … (sq (Wave (fun x => M (j.succAbove x)) z)) else 0 -/ simp [g, conj]
      --> ht : t ∉ Set.Ioo 0 y
      · simp only [Set.indicator_apply, mem, ht]; /-> ⊢ (∫ (z : Fin N → ℝ), if False ∧ z ∈ box N t then g (j.insertNth t z) else 0) = if False then … else 0 -/ simp
    --> ⊢ Pairwise (Disjoint on S)
    · intro i j hij
      --> i j : Fin (N + 1);  hij : i ≠ j  ⊢ (Disjoint on S) i j
      refine Set.disjoint_left.2 fun x h1 h2 => ?_
      --> x : Fin (N + 1) → ℝ;  h1 : x ∈ S i;  h2 : x ∈ S j  ⊢ False
      obtain ⟨a, ha⟩ := Fin.exists_succAbove_eq hij
      --> a : Fin N;  ha : j.succAbove a = i
      obtain ⟨b, hb⟩ := Fin.exists_succAbove_eq hij.symm
      --> b : Fin N;  hb : i.succAbove b = j
      exact (ha ▸ h2.2 a).not_gt (hb ▸ h1.2 b)
    --> ⊢ box (N + 1) y =ᵐ[volume] ⋃ j, S j
    · refine eventuallyEq_set.2 ?_
      --> ⊢ ∀ᵐ (x : Fin (N + 1) → ℝ), x ∈ box (N + 1) y ↔ x ∈ ⋃ j, S j
      filter_upwards [LB.ae_inj _] with x hi
      --> x : Fin (N + 1) → ℝ;  hi : Injective x
      obtain ⟨j, hj⟩ := Finite.exists_max x
      --> j : Fin (N + 1);  hj : ∀ (x_1 : Fin (N + 1)), x x_1 ≤ x j
      rw [Set.mem_iUnion]
      --> ⊢ x ∈ box (N + 1) y ↔ ∃ i, x ∈ S i
      exact ⟨fun hx => ⟨j, hx, fun k => (hj _).lt_of_ne (hi.ne (j.succAbove_ne k))⟩, fun ⟨_, hx⟩ => hx.1⟩

def ins (R S : Bool → ℝ → 𝔸) (σ : Fin N → Bool) (i : Fin N) : Fin N → ℝ → 𝔸 := fun k => if k = i then S (σ k) else R (σ k)
def rho (R : Bool → ℝ → 𝔸) (N : ℕ) (y : ℝ) : 𝔸 := (N.factorial : ℝ)⁻¹ • ∑ σ : Fin N → Bool, Dy N (fun k => R (σ k)) y
def eta (R S : Bool → ℝ → 𝔸) (w : Bool → ℝ) (N : ℕ) (y : ℝ) : 𝔸 := (N.factorial : ℝ)⁻¹ • ∑ σ : Fin N → Bool, ∑ i, w (σ i) • Dy N (ins R S σ i) y

theorem ins_cont {R S : Bool → ℝ → 𝔸} (hR : ∀ s, Continuous (R s)) (hS : ∀ s, Continuous (S s)) (σ : Fin N → Bool) (i k : Fin N) : Continuous (ins R S σ i k) := by
  unfold ins; split_ifs
  --> h✝ : k = i  ⊢ Continuous[_, PseudoMetricSpace.toUniformSpace.toTopologicalSpace] (S (σ k))
  exacts [hS _, hR _]

theorem sum_insertNth {V : Type} [AddCommMonoid V] (j : Fin (N + 1)) (f : (Fin (N + 1) → Bool) → V) : ∑ σ, f σ = ∑ s, ∑ σ, f (j.insertNth s σ) := by
  rw [← (Fin.insertNthEquiv (fun _ => Bool) j).sum_comp, Fintype.sum_prod_type]; /-> ⊢ ∑ x, ∑ y, f ((Fin.insertNthEquiv (fun x => Bool) j) (x, y)) = ∑ s, ∑ σ, f (j.insertNth s σ) -/ rfl

theorem fact_sum {V : Type} [AddCommGroup V] [Module ℝ V] {f : Fin (N + 1) → V} {v : V} (h : ∀ j, (N.factorial : ℝ)⁻¹ • f j = v) :
    ((N + 1).factorial : ℝ)⁻¹ • ∑ j, f j = v := by
  rw [Nat.factorial_succ, Nat.cast_mul, mul_inv, mul_smul, smul_sum, sum_congr rfl fun j _ => h j, sum_const, card_univ, Fintype.card_fin,
    ← Nat.cast_smul_eq_nsmul ℝ, inv_smul_smul₀ (by positivity)]

theorem conj_sum {α : Type} (s : Finset α) (P : 𝔸) (f : α → 𝔸) : conj P (∑ a ∈ s, f a) = ∑ a ∈ s, conj P (f a) := by simp [conj, mul_sum, sum_mul]
theorem conj_smul (c : ℝ) (P ρ : 𝔸) : conj P (c • ρ) = c • conj P ρ := by simp [conj]

theorem rho_deriv {R : Bool → ℝ → 𝔸} (hR : ∀ s, Continuous (R s)) (N : ℕ) (t : ℝ) : HasDerivAt (rho R (N + 1)) (∑ s, conj (R s t) (rho R N t)) t := by
  refine ((HasDerivAt.fun_sum (u := univ) fun (σ : Fin (N + 1) → Bool) _ => Dy_deriv (fun k => hR (σ k)) t).const_smul ((N + 1).factorial : ℝ)⁻¹).congr_deriv ?_
  --> ⊢ (↑(N + 1).factorial)⁻¹ • ∑ i, ∑ j, conj (R (i j) t) (Dy N (fun k => R (i (j.succAbove k))) t) = ∑ s, conj (R s t) (rho R N t)
  rw [sum_comm]
  --> ⊢ (↑(N + 1).factorial)⁻¹ • ∑ y, ∑ x, conj (R (x y) t) (Dy N (fun k => R (x (y.succAbove k))) t) = ∑ s, conj (R s t) (rho R N t)
  refine fact_sum fun j => ?_
  --> j : Fin (N + 1)
  --> ⊢ (↑N.factorial)⁻¹ • ∑ x, conj (R (x j) t) (Dy N (fun k => R (x (j.succAbove k))) t) = ∑ s, conj (R s t) (rho R N t)
  simp only [sum_insertNth j, Fin.insertNth_apply_same, Fin.insertNth_apply_succAbove, rho, conj_smul, conj_sum, smul_sum]

theorem eta_deriv {R S : Bool → ℝ → 𝔸} (hR : ∀ s, Continuous (R s)) (hS : ∀ s, Continuous (S s)) (w : Bool → ℝ) (N : ℕ) (t : ℝ) :
    HasDerivAt (eta R S w (N + 1)) (∑ s, w s • conj (S s t) (rho R N t) + ∑ s, conj (R s t) (eta R S w N t)) t := by
  refine ((HasDerivAt.fun_sum (u := univ) fun (σ : Fin (N + 1) → Bool) _ => HasDerivAt.fun_sum (u := univ) fun i _ =>
    (Dy_deriv (ins_cont hR hS σ i) t).const_smul (w (σ i))).const_smul ((N + 1).factorial : ℝ)⁻¹).congr_deriv ?_
  --> ⊢ (↑(N + 1).factorial)⁻¹ • ∑ i, ∑ i_1, w (i i_1) • ∑ j, conj (ins R S i i_1 j t) (Dy N (fun k => ins R S i i_1 (j.succAbove k)) t) = ∑ s, w s • conj (S s t) (rho R N t) + ∑ s, conj (R s t) (eta R S w N t)
  rw [sum_congr rfl fun σ _ => (sum_congr rfl fun i _ => smul_sum).trans sum_comm, sum_comm]
  --> ⊢ (↑(N + 1).factorial)⁻¹ • ∑ y, ∑ x, ∑ x_1, w (x x_1) • conj (ins R S x x_1 y t) (Dy N (fun k => ins R S x x_1 (y.succAbove k)) t) = …
  refine fact_sum fun j => ?_
  --> j : Fin (N + 1)
  --> ⊢ (↑N.factorial)⁻¹ • ∑ x, ∑ x_1, w (x x_1) • conj (ins R S x x_1 j t) (Dy N (fun k => ins R S x x_1 (j.succAbove k)) t) = …
  unfold eta ins
  --> ⊢ (↑N.factorial)⁻¹ • ∑ x, ∑ x_1, w (x x_1) • conj ((if j = x_1 then S (x j) else R (x j)) t) (Dy N (fun k => if j.succAbove k = x_1 then S (x (j.succAbove k)) else R (x (j.succAbove k))) t) = ∑ s, w s • conj (S s t) (rho R N t) + ∑ s, conj (R s t) ((↑N.factorial)⁻¹ • ∑ σ, ∑ i, w (σ i) • Dy N (fun k => if k = i then S (σ k) else R (σ k)) t)
  simp only [sum_insertNth j, Fin.sum_univ_succAbove _ j, Fin.insertNth_apply_same, Fin.insertNth_apply_succAbove, rho, conj_smul, conj_sum, smul_sum,
    sum_add_distrib, smul_add, Fin.succAbove_ne, Fin.ne_succAbove, Fin.succAbove_right_inj, if_true, if_false, smul_comm (w _)]

/-- The terms of a Dyson series tend to zero uniformly. -/
theorem dyson_small {V : Type} [NormedAddCommGroup V] [NormedSpace ℝ V] {X : ℕ → ℝ → V} {M : ℝ → V →L[ℝ] V} (hM : Continuous M) (h0 : Continuous (X 0))
    (hz : ∀ N, X (N + 1) 0 = 0) (hd : ∀ N t, HasDerivAt (X (N + 1)) (M t (X N t)) t) (T : ℝ) {ε : ℝ} (hε : 0 < ε) :
    ∀ᶠ N in atTop, ∀ t ∈ Set.Icc 0 T, ‖X N t‖ < ε := by
  obtain ⟨A, A0, hA⟩ := ((isCompact_Icc (a := 0) (b := T)).image h0).isBounded.exists_pos_norm_le
  --> A : ℝ;  A0 : A > 0;  hA : ∀ x ∈ X 0 '' Set.Icc 0 T, ‖x‖ ≤ A
  obtain ⟨C, C0, hC⟩ := ((isCompact_Icc (a := 0) (b := T)).image hM).isBounded.exists_pos_norm_le
  --> C : ℝ;  C0 : C > 0;  hC : ∀ x ∈ M '' Set.Icc 0 T, ‖x‖ ≤ C
  have : ∀ N, ∀ t ∈ Set.Icc 0 T, ‖X N t‖ ≤ A * ((C * t) ^ N / N.factorial) := fun N => by
    --> N : ℕ  ⊢ ∀ t ∈ Set.Icc 0 T, ‖X N t‖ ≤ A * ((C * t) ^ N / ↑N.factorial)
    induction N with
    --> ⊢ ∀ t ∈ Set.Icc 0 T, ‖X 0 t‖ ≤ A * ((C * t) ^ 0 / ↑(Nat.factorial 0))
    | zero => intro t ht; /-> t : ℝ;  ht : t ∈ Set.Icc 0 T -/ simpa using hA _ ⟨t, ht, rfl⟩
    | succ N ih =>
      --> ih : ∀ t ∈ Set.Icc 0 T, ‖X N t‖ ≤ A * ((C * t) ^ N / ↑N.factorial)
      --> ⊢ ∀ t ∈ Set.Icc 0 T, ‖X (N + 1) t‖ ≤ A * ((C * t) ^ (N + 1) / ↑(N + 1).factorial)
      refine image_norm_le_of_norm_deriv_right_le_deriv_boundary (fun t _ => (hd N t).continuousAt.continuousWithinAt) (fun t _ => (hd N t).hasDerivWithinAt)
        (by simp [hz]) (fun t => ((((hasDerivAt_const_mul C).fun_pow (N + 1)).div_const _).const_mul A)) fun t ht => ?_
      --> t : ℝ;  ht : t ∈ Set.Ico 0 T
      --> ⊢ ‖(M t) (X N t)‖ ≤ A * (↑(N + 1) * (C * t) ^ (N + 1 - 1) * C / ↑(N + 1).factorial)
      have ht := Set.Ico_subset_Icc_self ht
      --> ht : t ∈ Set.Icc 0 T
      refine ((M t).le_of_opNorm_le_of_le (hC _ ⟨t, ht, rfl⟩) (ih t ht)).trans_eq ?_
      --> ⊢ C * (A * ((C * t) ^ N / ↑N.factorial)) = A * (↑(N + 1) * (C * t) ^ (N + 1 - 1) * C / ↑(N + 1).factorial)
      simp only [Nat.factorial_succ, Nat.add_one_sub_one]; push_cast; /-> ⊢ C * (A * ((C * t) ^ N / ↑N.factorial)) = A * ((↑N + 1) * (C * t) ^ N * C / ((↑N + 1) * ↑N.factorial)) -/ field_simp
  filter_upwards [((FloorSemiring.tendsto_pow_div_factorial_atTop (C * T)).const_mul A).eventually (gt_mem_nhds (show A * 0 < ε by simpa))] with N hN t ht
  --> N : ℕ;  hN : A * ((C * T) ^ N / ↑N.factorial) < ε;  t : ℝ;  ht : t ∈ Set.Icc 0 T
  obtain ⟨t0, t1⟩ := ht
  --> t0 : 0 ≤ t;  t1 : t ≤ T
  exact (this N t ⟨t0, t1⟩).trans_lt (lt_of_le_of_lt (by gcongr) hN)

/-- What is used of the trace of real matrices, with the Frobenius norm. -/
structure Trace (𝔸 : Type) [NormedRing 𝔸] [NormedAlgebra ℝ 𝔸] [StarRing 𝔸] where
  tr : 𝔸 →L[ℝ] ℝ
  cyc : ∀ a b, tr (a * b) = tr (b * a)
  norm : ∀ a, tr (star a * a) = ‖a‖ ^ 2
  coords : ∃ (α : Type) (s : Finset α) (l : α → 𝔸 →L[ℝ] ℝ), ∀ a, tr (star a * a) = ∑ k ∈ s, l k a ^ 2

theorem Trace.conj (τ : Trace 𝔸) (G P ρ : 𝔸) : τ.tr (G * conj P ρ) = τ.tr (star P * G * P * ρ) := by
  rw [UB.conj, ← mul_assoc, τ.cyc]; /-> ⊢ τ.tr (star P * (G * (P * ρ))) = τ.tr (star P * G * P * ρ) -/ simp only [mul_assoc]

theorem Trace.Dy (τ : Trace 𝔸) (G : 𝔸) {M : Fin N → ℝ → 𝔸} (h : ∀ i, Continuous (M i)) {y : ℝ} (hy : 0 ≤ y) :
    τ.tr (G * Dy N M y) = ∫ x in box N y, τ.tr (star (Wave M x) * G * Wave M x) := by
  rw [← Dy_eq N M h y hy]
  --> ⊢ τ.tr (G * ∫ (x : Fin N → ℝ) in box N y, sq (Wave M x)) = …
  refine ((τ.tr.comp (ContinuousLinearMap.mul ℝ 𝔸 G)).integral_comp_comm (Wave_int h y)).symm.trans ?_
  --> ⊢ ∫ (x : Fin N → ℝ) in box N y, (τ.tr ∘SL (ContinuousLinearMap.mul ℝ 𝔸) G) (sq (Wave M x)) = …
  congr 1; ext x
  --> x : Fin N → ℝ
  --> ⊢ (τ.tr ∘SL (ContinuousLinearMap.mul ℝ 𝔸) G) (sq (Wave M x)) = τ.tr (star (Wave M x) * G * Wave M x)
  simpa [UB.conj, sq] using τ.conj G (Wave M x) 1

/-- A differential inequality for `Y` bounds the sum of the series for the energy. -/
theorem Trace.series (τ : Trace 𝔸) {Q : Type} [Fintype Q] {R : Bool → ℝ → 𝔸} {S : Q → Bool → ℝ → 𝔸} (w : Q → Bool → ℝ)
    (hR : ∀ s, Continuous (R s)) (hS : ∀ q s, Continuous (S q s)) {G Y Y' : ℝ → 𝔸} {T : ℝ} (hT : 0 < T)
    (hG : ∀ t, HasDerivAt G (-∑ s, star (R s t) * G t * R s t) t) (hY : ∀ t, HasDerivAt Y (Y' t) t) (cY : Continuous Y')
    (neg : ∀ t P, τ.tr (star P * (Y' t + ∑ s, star (R s t) * Y t * R s t + ∑ q, ∑ s, w q s • (star (S q s t) * G t * S q s t)) * P) ≤ 0)
    (fin : ∀ P, 0 ≤ τ.tr (star P * Y T * P)) (start : τ.tr (Y 0) < 0) (c : Q → ℝ) :
    ∃ K, ∑ N ∈ range K, ∑ q, τ.tr (G T * eta R (S q) (w q) (N + 1) T) < ∑ q, c q * τ.tr (G T * eta R (S q) (w q) K T) := by
  have cG : Continuous G := continuous_iff_continuousAt.2 fun t => (hG t).continuousAt
  let X : ℕ → ℝ → 𝔸 × (Q → 𝔸) := fun N t => (rho R N t, fun q => eta R (S q) (w q) N t)
  let tail : ℝ → 𝔸 × (Q → 𝔸) → ℝ := fun t v => τ.tr (Y' t * v.1) + ∑ q, τ.tr ((-∑ s, star (R s t) * G t * R s t) * v.2 q)
  let term := fun N t => τ.tr (Y t * rho R N t) + ∑ q, τ.tr (G t * eta R (S q) (w q) N t)
  have pos : ∀ (A : 𝔸) N t, 0 ≤ t → (∀ P, 0 ≤ τ.tr (star P * A * P)) → 0 ≤ τ.tr (A * rho R N t) := fun A N t ht h => by
    --> A : 𝔸;  N : ℕ;  t : ℝ;  ht : 0 ≤ t;  h : ∀ (P : 𝔸), 0 ≤ τ.tr (star P * A * P)
    --> ⊢ 0 ≤ τ.tr (A * rho R N t)
    simp only [rho, mul_smul_comm, map_smul, mul_sum, map_sum]
    --> ⊢ 0 ≤ (↑N.factorial)⁻¹ • ∑ x, τ.tr (A * UB.Dy N (fun k => R (x k)) t)
    refine smul_nonneg (by positivity) (sum_nonneg fun σ _ => ?_)
    --> σ : Fin N → Bool;  x✝ : σ ∈ univ  ⊢ 0 ≤ τ.tr (A * UB.Dy N (fun k => R (σ k)) t)
    rw [τ.Dy A (fun _ => hR _) ht]; /-> ⊢ 0 ≤ ∫ (x : Fin N → ℝ) in box N t, τ.tr (star (Wave (fun x => R (σ x)) x) * A * Wave (fun x => R (σ x)) x) -/ exact integral_nonneg fun _ => h _
  have dtr : ∀ {f : ℝ → 𝔸} {d t}, HasDerivAt f d t → HasDerivAt (fun t => τ.tr (f t)) (τ.tr d) t := fun h => τ.tr.hasFDerivAt.comp_hasDerivAt _ h
  have der : ∀ K t, ∃ d, HasDerivAt (fun t => τ.tr (Y t) + ∑ N ∈ range K, term (N + 1) t) d t ∧ (0 ≤ t → d ≤ tail t (X K t)) := fun K t => by
    --> K : ℕ;  t : ℝ
    --> ⊢ ∃ d, HasDerivAt (fun t => τ.tr (Y t) + ∑ N ∈ range K, term (N + 1) t) d t ∧ (0 ≤ t → d ≤ tail t (X K t))
    induction K with
    --> ⊢ ∃ d, HasDerivAt (fun t => τ.tr (Y t) + ∑ N ∈ range 0, term (N + 1) t) d t ∧ (0 ≤ t → d ≤ tail t (X 0 t))
    | zero => exact ⟨_, by simpa using dtr (hY t), by simp [tail, X, rho, eta, UB.Dy]⟩
    | succ K ih =>
      --> ih : ∃ d, HasDerivAt (fun t => τ.tr (Y t) + ∑ N ∈ range K, term (N + 1) t) d t ∧ (0 ≤ t → d ≤ tail t (X K t))
      --> ⊢ ∃ d, HasDerivAt (fun t => τ.tr (Y t) + ∑ N ∈ range (K + 1), term (N + 1) t) d t ∧ (0 ≤ t → d ≤ tail t (X (K + 1) t))
      obtain ⟨d, h1, h2⟩ := ih
      --> d : ℝ;  h1 : HasDerivAt (fun t => τ.tr (Y t) + ∑ N ∈ range K, term (N + 1) t) d t
      --> h2 : 0 ≤ t → d ≤ tail t (X K t)
      simp only [sum_range_succ, ← add_assoc]
      --> ⊢ ∃ d, HasDerivAt (fun t => τ.tr (Y t) + ∑ N ∈ range K, term (N + 1) t + term (K + 1) t) d t ∧ (0 ≤ t → d ≤ tail t (X (K + 1) t))
      refine ⟨_, h1.add ((dtr ((hY t).mul (rho_deriv hR K t))).add (HasDerivAt.fun_sum fun q _ => dtr ((hG t).mul (eta_deriv hR (hS q) (w q) K t)))), fun ht => ?_⟩
      --> ht : 0 ≤ t
      --> ⊢ d + (τ.tr (Y' t * rho R (K + 1) t + Y t * ∑ s, UB.conj (R s t) (rho R K t)) + ∑ i, τ.tr ((-∑ s, star (R s t) * G t * R s t) * eta R (S i) (w i) (K + 1) t + G t * (∑ s, w i s • UB.conj (S i s t) (rho R K t) + ∑ s, UB.conj (R s t) (eta R (S i) (w i) K t)))) ≤ tail t (X (K + 1) t)
      have h3 := pos (-(Y' t + ∑ s, star (R s t) * Y t * R s t + ∑ q, ∑ s, w q s • (star (S q s t) * G t * S q s t))) K t ht fun P => by
        --> P : 𝔸
        --> ⊢ 0 ≤ τ.tr (star P * -(Y' t + ∑ s, star (R s t) * Y t * R s t + ∑ q, ∑ s, w q s • (star (S q s t) * G t * S q s t)) * P)
        rw [mul_neg, neg_mul, map_neg]; /-> ⊢ 0 ≤ -τ.tr (star P * … * P) -/ exact neg_nonneg.2 (neg t P)
      --> h3 : 0 ≤ τ.tr (-(Y' t + ∑ s, star (R s t) * Y t * R s t + ∑ q, ∑ s, w q s • (star (S q s t) * G t * S q s t)) * rho R K t)
      have h2 := h2 ht
      --> h2 : d ≤ tail t (X K t)
      simp only [tail, X, map_add, mul_add, add_mul, mul_sum, sum_mul, map_sum, neg_mul, map_neg, mul_smul_comm, smul_mul_assoc, map_smul, τ.conj,
        sum_add_distrib, sum_neg_distrib] at h2 h3 ⊢
      --> h2 : d ≤ τ.tr (Y' t * rho R K t) + -∑ x, ∑ x_1, τ.tr (star (R x_1 t) * G t * R x_1 t * eta R (S x) (w x) K t)
      --> h3 : 0 ≤ -(τ.tr (Y' t * rho R K t) + ∑ x, τ.tr (star (R x t) * Y t * R x t * rho R K t) + ∑ x, ∑ x_1, w x x_1 • τ.tr (star (S x x_1 t) * G t * S x x_1 t * rho R K t))
      --> ⊢ (long)
      linarith
  let cj : 𝔸 → 𝔸 →L[ℝ] 𝔸 := fun P => ContinuousLinearMap.mulLeftRight ℝ 𝔸 P (star P)
  have ccj : Continuous cj := (ContinuousLinearMap.mulLeftRight ℝ 𝔸).continuous.clm_apply continuous_star
  have small : ∀ ε > 0, ∀ᶠ N in atTop, ∀ t ∈ Set.Icc 0 T, ‖X N t‖ < ε := fun ε hε => by
    --> ε : ℝ;  hε : ε > 0  ⊢ ∀ᶠ (N : ℕ) in atTop, ∀ t ∈ Set.Icc 0 T, ‖X N t‖ < ε
    have h1 := dyson_small (X := rho R) (M := fun t => ∑ s, cj (R s t)) (by fun_prop) (by unfold rho UB.Dy; fun_prop) (by simp [rho, UB.Dy])
      (fun N t => by simpa [cj, UB.conj] using rho_deriv hR N t) T hε
    --> h1 : ∀ᶠ (N : ℕ) in atTop, ∀ t ∈ Set.Icc 0 T, ‖rho R N t‖ < ε
    have h2 := fun q => dyson_small (X := fun N t => (rho R N t, eta R (S q) (w q) N t))
      (M := fun t => ∑ s, ((ContinuousLinearMap.inl ℝ 𝔸 𝔸).comp ((cj (R s t)).comp (.fst ℝ 𝔸 𝔸)) +
        (ContinuousLinearMap.inr ℝ 𝔸 𝔸).comp (w q s • (cj (S q s t)).comp (.fst ℝ 𝔸 𝔸) + (cj (R s t)).comp (.snd ℝ 𝔸 𝔸))))
      (by fun_prop) (by unfold rho eta UB.Dy; fun_prop) (by simp [rho, eta, UB.Dy])
      (fun N t => ((rho_deriv hR N t).prodMk (eta_deriv hR (hS q) (w q) N t)).congr_deriv (by simp [cj, UB.conj]; abel)) T hε
    --> h2 : ∀ (q : Q), ∀ᶠ (N : ℕ) in atTop, ∀ t ∈ Set.Icc 0 T, ‖(rho R N t, eta R (S q) (w q) N t)‖ < ε
    filter_upwards [h1, eventually_all.2 h2] with N a1 a2 t ht
    --> N : ℕ;  a1 : ∀ t ∈ Set.Icc 0 T, ‖rho R N t‖ < ε
    --> a2 : ∀ (i : Q), ∀ t ∈ Set.Icc 0 T, ‖(rho R N t, eta R (S i) (w i) N t)‖ < ε;  t : ℝ
    --> ht : t ∈ Set.Icc 0 T
    exact max_lt (a1 t ht) ((pi_norm_lt_iff hε).2 fun q => (le_max_right _ _).trans_lt (a2 q t ht))
  have e1 : ∀ᶠ v in 𝓝 0, ∀ t ∈ Set.Icc 0 T, tail t v < -τ.tr (Y 0) / 2 / T := isCompact_Icc.eventually_forall_of_forall_eventually fun t _ =>
    (show Continuous fun p : (𝔸 × (Q → 𝔸)) × ℝ => tail p.2 p.1 by simp only [tail]; fun_prop).continuousAt.eventually_lt continuousAt_const
      (lt_of_le_of_lt (by simp [tail]) (div_pos (by linarith) hT))
  have e2 : ∀ᶠ v : 𝔸 × (Q → 𝔸) in 𝓝 0, τ.tr (Y 0) / 2 < ∑ q, c q * τ.tr (G T * v.2 q) :=
    continuousAt_const.eventually_lt (Continuous.continuousAt (by fun_prop)) (by simp; /-> ⊢ τ.tr (Y 0) / 2 < 0 -/ linarith)
  obtain ⟨ε, hε, he⟩ := Metric.eventually_nhds_iff.1 (e1.and e2)
  --> ε : ℝ;  hε : ε > 0
  --> he : ∀ ⦃y : 𝔸 × (Q → 𝔸)⦄, dist y 0 < ε → (∀ t ∈ Set.Icc 0 T, tail t y < -τ.tr (Y 0) / 2 / T) ∧ τ.tr (Y 0) / 2 < ∑ q, c q * τ.tr (G T * y.2 q)
  simp only [dist_zero_right] at he
  --> he : ∀ ⦃y : 𝔸 × (Q → 𝔸)⦄, ‖y‖ < ε → …
  obtain ⟨K, hK⟩ := (small ε hε).exists
  --> K : ℕ;  hK : ∀ t ∈ Set.Icc 0 T, ‖X K t‖ < ε
  choose d h1 h2 using der K
  --> d : ℝ → ℝ;  h1 : ∀ (t : ℝ), HasDerivAt (fun t => τ.tr (Y t) + ∑ N ∈ range K, term (N + 1) t) (d t) t
  --> h2 : ∀ (t : ℝ), 0 ≤ t → d t ≤ tail t (X K t)
  obtain ⟨t, ht, hs⟩ := exists_hasDerivAt_eq_slope _ d hT (fun t _ => (h1 t).continuousAt.continuousWithinAt) fun t _ => h1 t
  --> t : ℝ;  ht : t ∈ Set.Ioo 0 T
  --> hs : d t = (τ.tr (Y T) + ∑ N ∈ range K, term (N + 1) T - (τ.tr (Y 0) + ∑ N ∈ range K, term (N + 1) 0)) / (T - 0)
  have ht := Set.Ioo_subset_Icc_self ht
  --> ht : t ∈ Set.Icc 0 T
  have a1 := (h2 t ht.1).trans_lt ((he (hK t ht)).1 t ht)
  --> a1 : d t < -τ.tr (Y 0) / 2 / T
  have a2 := (he (hK T ⟨hT.le, le_rfl⟩)).2
  --> a2 : τ.tr (Y 0) / 2 < ∑ q, c q * τ.tr (G T * (X K T).2 q)
  have a3 : ∀ N, term (N + 1) 0 = 0 := by simp [term, rho, eta, UB.Dy]
  have a4 := sum_nonneg (s := range K) fun N _ => pos (Y T) (N + 1) T hT.le fin
  --> a4 : 0 ≤ ∑ i ∈ range K, τ.tr (Y T * rho R (i + 1) T)
  rw [hs, sub_zero, div_lt_div_iff_of_pos_right hT] at a1
  --> a1 : τ.tr (Y T) + ∑ N ∈ range K, term (N + 1) T - (τ.tr (Y 0) + ∑ N ∈ range K, term (N + 1) 0) < -τ.tr (Y 0) / 2
  simp only [a3, sum_const_zero] at a1
  --> a1 : τ.tr (Y T) + ∑ N ∈ range K, term (N + 1) T - (τ.tr (Y 0) + 0) < -τ.tr (Y 0) / 2
  simp only [term, X] at a1 a2
  --> a1 : τ.tr (Y T) + ∑ x ∈ range K, (τ.tr (Y T * rho R (x + 1) T) + ∑ q, τ.tr (G T * eta R (S q) (w q) (x + 1) T)) - (τ.tr (Y 0) + 0) < -τ.tr (Y 0) / 2
  --> a2 : τ.tr (Y 0) / 2 < ∑ x, c x * τ.tr (G T * eta R (S x) (w x) K T)
  rw [sum_add_distrib] at a1
  --> a1 : τ.tr (Y T) + (∑ x ∈ range K, τ.tr (Y T * rho R (x + 1) T) + ∑ x ∈ range K, …) - (τ.tr (Y 0) + 0) < -τ.tr (Y 0) / 2
  have a5 : 0 ≤ τ.tr (Y T) := by simpa using fin 1
  exact ⟨K, by linarith⟩

theorem Wave_contact {R : Bool → ℝ → 𝔸} (hc : ∀ s s' t, Commute (R s t) (R s' t)) (i : Fin (N + 1)) (j : Fin N) (s : Bool) (σ : Fin N → Bool) (z : Fin N → ℝ) :
    Wave (fun k => R (i.insertNth (α := fun _ => Bool) s σ k)) (i.insertNth (z j) z) = Wave (ins R (fun s' t => R s t * R s' t) σ j) z := by
  obtain ⟨n, rfl⟩ : ∃ n, N = n + 1 := ⟨N - 1, by have := j.2; /-> this : ↑j < N  ⊢ N = N - 1 + 1 -/ omega⟩
  have := Com.comm (x := i.insertNth (z j) z) (M := fun k => R (i.insertNth (α := fun _ => Bool) s σ k) (i.insertNth (α := fun _ => ℝ) (z j) z k))
    fun a b e => by simpa only [e] using hc _ _ _
  --> this : Comm (∑ i_1, {(i.insertNth (z j) z i_1, R (i.insertNth s σ i_1) (i.insertNth (z j) z i_1))})
  unfold Wave TO
  --> ⊢ ordered (∑ i_1, {(i.insertNth (z j) z i_1, (fun i_2 => (fun k => R (i.insertNth s σ k)) i_2 (i.insertNth (z j) z i_2)) i_1)}) = ordered (∑ i, {(z i, (fun i => ins R (fun s' t => R s t * R s' t) σ j i (z i)) i)})
  simp only [Fin.sum_univ_succAbove _ i, Fin.sum_univ_succAbove _ j, Multiset.singleton_add, Fin.insertNth_apply_same, Fin.insertNth_apply_succAbove,
    ins, if_true, Fin.succAbove_ne, if_false] at this ⊢
  --> this : Comm ((z j, R s (z j)) ::ₘ (z j, R (σ j) (z j)) ::ₘ ∑ i, {(z (j.succAbove i), R (σ (j.succAbove i)) (z (j.succAbove i)))})
  --> ⊢ ordered ((z j, R s (z j)) ::ₘ (z j, R (σ j) (z j)) ::ₘ ∑ i, {(z (j.succAbove i), R (σ (j.succAbove i)) (z (j.succAbove i)))}) = ordered ((z j, R s (z j) * R (σ j) (z j)) ::ₘ ∑ i, {(z (j.succAbove i), R (σ (j.succAbove i)) (z (j.succAbove i)))})
  exact ordered_merge this

/-- If the claim holds, each sector of a matrix product state has energy at least `b` per atom. -/
theorem Trace.sector (τ : Trace 𝔸) {b : ℝ} (hb : Claim b) {R R' : Bool → ℝ → 𝔸} (hd : ∀ s t, HasDerivAt (R s) (R' s t) t) (hR' : ∀ s, Continuous (R' s))
    (hc : ∀ s s' t, Commute (R s t) (R s' t)) {T : ℝ} (hT : 0 < T) (hz : ∀ s, ∀ t ∉ Set.Ioo 0 T, R s t = 0 ∧ R' s t = 0) (U : 𝔸) (N : ℕ) :
    0 ≤ τ.tr (star U * U * eta R R' (fun _ => 1 / 2) (N + 1) T) + τ.tr (star U * U * eta R R (fun _ => -b) (N + 1) T) +
      ∑ s, τ.tr (star U * U * eta R (fun s' t => R s t * R s' t) (cpl s) N T) := by
  have hR : ∀ s, Continuous (R s) := fun s => continuous_iff_continuousAt.2 fun t => (hd s t).continuousAt
  obtain ⟨α, A, l, hl⟩ := τ.coords
  --> α : Type;  A : Finset α;  l : α → 𝔸 →L[ℝ] ℝ;  hl : ∀ (a : 𝔸), τ.tr (star a * a) = ∑ k ∈ A, (l k) a ^ 2
  have sup : ∀ {n} {M : Fin n → ℝ → 𝔸}, (∀ i, ∀ t ∉ Set.Ioo 0 T, M i t = 0) → ∀ x ∉ box n T, Wave M x = 0 := fun {n M} h x hx => by
    --> n : ℕ;  M : Fin n → ℝ → 𝔸;  h : ∀ (i : Fin n), ∀ t ∉ Set.Ioo 0 T, M i t = 0;  x : Fin n → ℝ
    --> hx : x ∉ box n T  ⊢ Wave M x = 0
    obtain ⟨i, hi⟩ := not_forall.1 (mt Set.mem_univ_pi.2 hx)
    --> i : Fin n;  hi : x i ∉ Set.Ioo 0 T
    exact Wave_zero i (h i _ hi)
  have key : ∀ {n} {M : Fin n → ℝ → 𝔸}, (∀ i, Continuous (M i)) → (∀ i, ∀ t ∉ Set.Ioo 0 T, M i t = 0) →
      τ.tr (star U * U * UB.Dy n M T) = ∫ x, ∑ k ∈ A, l k (U * Wave M x) ^ 2 := fun {n M} h1 h2 => by
    --> n : ℕ;  M : Fin n → ℝ → 𝔸
    --> h1 : ∀ (i : Fin n), Continuous[_, PseudoMetricSpace.toUniformSpace.toTopologicalSpace] (M i)
    --> h2 : ∀ (i : Fin n), ∀ t ∉ Set.Ioo 0 T, M i t = 0
    --> ⊢ τ.tr (star U * U * UB.Dy n M T) = ∫ (x : Fin n → ℝ), ∑ k ∈ A, (l k) (U * Wave M x) ^ 2
    rw [τ.Dy _ h1 hT.le, setIntegral_eq_integral_of_forall_compl_eq_zero fun x hx => by simp [sup h2 x hx]]
    --> ⊢ ∫ (x : Fin n → ℝ), τ.tr (star (Wave M x) * (star U * U) * Wave M x) = …
    simp only [← hl, star_mul, mul_assoc]
  obtain ⟨C, hC⟩ : ∃ C : NNReal, ∀ s t, ‖R s t‖ ≤ C ∧ ‖R' s t‖ ≤ C := by
    obtain ⟨C, hC⟩ := Continuous.bounded_above_of_compact_support (f := fun t s => (R s t, R' s t)) (by fun_prop)
      (HasCompactSupport.intro (isCompact_Icc (a := 0) (b := T)) fun t ht => funext fun s => by simp [hz s t fun h => ht (Set.Ioo_subset_Icc_self h)])
    --> C : ℝ;  hC : ∀ (x : ℝ), ‖fun s => (R s x, R' s x)‖ ≤ C
    exact ⟨C.toNNReal, fun s t => max_le_iff.1 (((norm_le_pi_norm _ s).trans (hC t)).trans C.le_coe_toNNReal)⟩
  have one : ∀ σ : Fin (N + 1) → Bool, 0 ≤ (∑ i, 1 / 2 * τ.tr (star U * U * UB.Dy _ (ins R R' σ i) T)) + (∑ i, -b * τ.tr (star U * U * UB.Dy _ (ins R R σ i) T)) +
      ∑ i, ∑ j, cpl (σ i) (σ (i.succAbove j)) * τ.tr (star U * U * UB.Dy N (ins R (fun s' t => R (σ i) t * R s' t) (i.removeNth σ) j) T) := fun σ => by
    --> σ : Fin (N + 1) → Bool
    --> ⊢ 0 ≤ ∑ i, 1 / 2 * τ.tr (star U * U * UB.Dy (N + 1) (ins R R' σ i) T) + ∑ i, -b * τ.tr (star U * U * UB.Dy (N + 1) (ins R R σ i) T) + ∑ i, ∑ j, cpl (σ i) (σ (i.succAbove j)) * τ.tr (star U * U * UB.Dy N (ins R (fun s' t => R (σ i) t * R s' t) (i.removeNth σ) j) T)
    obtain ⟨K, hK⟩ := Wave_lip (M := fun k => R (σ k)) (fun _ _ => hc _ _) C (fun _ _ => (hC _ _).1) fun i =>
      lipschitzWith_of_nnnorm_deriv_le (fun t => (hd _ t).differentiableAt) fun t => by rw [(hd _ t).deriv]; /-> i : Fin (N + 1);  t : ℝ  ⊢ ‖R' (σ i) t‖₊ ≤ C -/ exact (hC _ _).2
    --> K : NNReal;  hK : LipschitzWith K (Wave fun k => R (σ k))
    let φ := fun k x => l k (U * Wave (fun k => R (σ k)) x)
    have lip : ∀ k, LipschitzWith _ (φ k) := fun k => ((l k).comp (ContinuousLinearMap.mul ℝ 𝔸 U)).lipschitz.comp hK
    --> lip : ∀ (k : α), LipschitzWith (‖l k ∘SL (ContinuousLinearMap.mul ℝ 𝔸) U‖₊ * K) (φ k)
    have cs0 : HasCompactSupport (Wave fun k => R (σ k)) := .intro (isCompact_univ_pi fun _ => isCompact_Icc (a := 0) (b := T)) fun x hx =>
      sup (fun i t ht => (hz _ t ht).1) x fun h => hx fun i hi => Set.Ioo_subset_Icc_self (h i hi)
    have cs : ∀ k, HasCompactSupport (φ k) := fun k => cs0.mono fun x hx h => hx (by simp [φ, h])
    have := sum_nonneg (s := A) fun k _ => not_lt.1 fun h => (bad_of_lipschitz (σ := σ) (lip k) (cs k) h).not_claim hb
    --> this : 0 ≤ ∑ i ∈ A, ((∑ i_1, ∫ (x : Fin (N + 1) → ℝ), lineDeriv ℝ (φ i) x (Pi.single i_1 1) ^ 2) / 2 + Pot b σ fun x => φ i x ^ 2)
    rw [sum_add_distrib, ← Pot_sum A σ (f := fun k x => φ k x ^ 2) (fun k => (lip k).continuous.pow 2) fun k => supp_sq (cs k), ← sum_div, sum_comm, Pot] at this
    --> this : 0 ≤ (∑ y, ∑ x ∈ A, ∫ (x_1 : Fin (N + 1) → ℝ), lineDeriv ℝ (φ x) x_1 (Pi.single y 1) ^ 2) / 2 + ((∑ i, ∑ j, wgt σ i j * ∫ (x : Fin (N + 1) → ℝ), CI i j (fun x => ∑ a ∈ A, φ a x ^ 2) x) - b * ↑(Fintype.card (Fin (N + 1))) * ∫ (x : Fin (N + 1) → ℝ), ∑ a ∈ A, φ a x ^ 2)
    have k1 : ∀ i, ∑ k ∈ A, ∫ x, lineDeriv ℝ (φ k) x (Pi.single i 1) ^ 2 = τ.tr (star U * U * UB.Dy _ (ins R R' σ i) T) := fun i => by
      --> i : Fin (N + 1)  ⊢ ∑ k ∈ A, ∫ (x : Fin (N + 1) → ℝ), lineDeriv ℝ (φ k) x (Pi.single i 1) ^ 2 = …
      rw [key (ins_cont hR hR' σ i) fun k t ht => by unfold ins; split_ifs <;> simp [hz _ t ht], ← integral_finsetSum]
      --> ⊢ ∫ (a : Fin (N + 1) → ℝ), ∑ i_1 ∈ A, lineDeriv ℝ (φ i_1) a (Pi.single i 1) ^ 2 = ∫ (x : Fin (N + 1) → ℝ), ∑ k ∈ A, (l k) (U * Wave (ins R R' σ i) x) ^ 2
      · refine integral_congr_ae ?_
        --> ⊢ (fun a => …) =ᵐ[volume] fun x => …
        filter_upwards [LB.ae_inj _] with x hx
        --> x : Fin (N + 1) → ℝ;  hx : Injective x
        --> ⊢ ∑ i_1 ∈ A, lineDeriv ℝ (φ i_1) x (Pi.single i 1) ^ 2 = ∑ k ∈ A, (l k) (U * Wave (ins R R' σ i) x) ^ 2
        refine sum_congr rfl fun k _ => congrArg (· ^ 2) (HasLineDerivAt.lineDeriv ?_)
        --> k : α;  x✝ : k ∈ A  ⊢ HasLineDerivAt ℝ (φ k) ((l k) (U * Wave (ins R R' σ i) x)) x (Pi.single i 1)
        exact ((l k).comp (ContinuousLinearMap.mul ℝ 𝔸 U)).hasFDerivAt.comp_hasDerivAt _ (Wave_deriv (fun k => hd (σ k)) hx i)
      --> ⊢ ∀ i_1 ∈ A, Integrable (fun x => lineDeriv ℝ (φ i_1) x (Pi.single i 1) ^ 2) volume
      · intro k _
        --> k : α;  a✝ : k ∈ A  ⊢ Integrable (fun x => lineDeriv ℝ (φ k) x (Pi.single i 1) ^ 2) volume
        refine (HasCompactSupport.memLp_of_bound (μ := volume) ?_ (measurable_lineDeriv (lip k).continuous).aestronglyMeasurable _
          (ae_of_all _ fun x => norm_lineDeriv_le_of_lipschitz ℝ (lip k))).integrable_sq
        --> ⊢ HasCompactSupport fun x => lineDeriv ℝ (φ k) x (Pi.single i 1)
        exact .intro (cs k) fun x hx => by simpa using ((HasFDerivAt.of_notMem_tsupport ℝ hx).hasLineDerivAt (Pi.single i 1)).lineDeriv
    --> k1 : ∀ (i : Fin (N + 1)), ∑ k ∈ A, ∫ (x : Fin (N + 1) → ℝ), lineDeriv ℝ (φ k) x (Pi.single i 1) ^ 2 = τ.tr (star U * U * UB.Dy (N + 1) (ins R R' σ i) T)
    have k2 : ∀ i, τ.tr (star U * U * UB.Dy _ (ins R R σ i) T) = ∫ x, ∑ k ∈ A, φ k x ^ 2 := fun i => by
      --> i : Fin (N + 1)
      --> ⊢ τ.tr (star U * U * UB.Dy (N + 1) (ins R R σ i) T) = ∫ (x : Fin (N + 1) → ℝ), ∑ k ∈ A, φ k x ^ 2
      unfold ins; simp only [ite_self]; /-> ⊢ τ.tr (star U * U * UB.Dy (N + 1) (fun k => R (σ k)) T) = ∫ (x : Fin (N + 1) → ℝ), ∑ k ∈ A, φ k x ^ 2 -/ exact key (fun _ => hR _) fun i t ht => (hz _ t ht).1
    --> k2 : ∀ (i : Fin (N + 1)), τ.tr (star U * U * UB.Dy (N + 1) (ins R R σ i) T) = ∫ (x : Fin (N + 1) → ℝ), ∑ k ∈ A, φ k x ^ 2
    have k3 : ∀ i j, ∫ x, CI i (i.succAbove j) (fun x => ∑ k ∈ A, φ k x ^ 2) x =
        τ.tr (star U * U * UB.Dy N (ins R (fun s' t => R (σ i) t * R s' t) (i.removeNth σ) j) T) := fun i j => by
      --> i : Fin (N + 1);  j : Fin N
      --> ⊢ ∫ (x : Fin (N + 1) → ℝ), CI i (i.succAbove j) (fun x => ∑ k ∈ A, φ k x ^ 2) x = …
      rw [key (ins_cont hR (fun s => by fun_prop) _ j) fun k t ht => by unfold ins; /-> k : Fin N;  t : ℝ;  ht : t ∉ Set.Ioo 0 T  ⊢ (if k = j then (fun s' t => R (σ i) t * R s' t) (i.removeNth σ k) else R (i.removeNth σ k)) t = 0 -/ split_ifs <;> simp [hz _ t ht],
        int_insert i (CI_int _ _ (continuous_finsetSum _ fun k _ => (lip k).continuous.fun_pow 2) (cs0.mono fun x hx h => hx (by simp [φ, h])))]
      --> ⊢ ∫ (t : ℝ) (z : Fin N → ℝ), CI i (i.succAbove j) (fun a => ∑ i ∈ A, φ i a ^ 2) (i.insertNth t z) = ∫ (x : Fin N → ℝ), ∑ k ∈ A, (l k) (U * Wave … x) ^ 2
      simp only [← Wave_contact hc i, Fin.insertNth_self_removeNth, CI, Fin.insertNth_apply_same, Fin.insertNth_apply_succAbove, Fin.update_insertNth]
      --> ⊢ (∫ (t : ℝ) (z : Fin N → ℝ), if t ∈ Set.Icc 0 1 then ∑ x ∈ A, φ x (i.insertNth (z j) z) ^ 2 else 0) = ∫ (x : Fin N → ℝ), ∑ x_1 ∈ A, (l x_1) (U * Wave (fun k => R (σ k)) (i.insertNth (x j) x)) ^ 2
      trans ∫ t, (Set.Icc (0 : ℝ) 1).indicator (fun _ => ∫ z : Fin N → ℝ, ∑ k ∈ A, φ k (i.insertNth (z j) z) ^ 2) t
      --> ⊢ … = ∫ (t : ℝ), (Set.Icc 0 1).indicator (fun x => ∫ (z : Fin N → ℝ), ∑ k ∈ A, φ k (i.insertNth (z j) z) ^ 2) t
      · congr 1; ext t
        --> t : ℝ  ⊢ (∫ (z : Fin N → ℝ), …) = …
        by_cases ht : t ∈ Set.Icc (0 : ℝ) 1 <;> simp only [Set.indicator_apply, ht, if_true, if_false, integral_zero]
      --> ⊢ ∫ (t : ℝ), (Set.Icc 0 1).indicator (fun x => ∫ (z : Fin N → ℝ), ∑ k ∈ A, φ k (i.insertNth (z j) z) ^ 2) t = …
      · simp [φ]
    have k4 : ∀ (i) (f : Fin (N + 1) → ℝ), ∑ j, wgt σ i j * f j = ∑ j, cpl (σ i) (σ (i.succAbove j)) * f (i.succAbove j) := fun i f => by
      --> i : Fin (N + 1);  f : Fin (N + 1) → ℝ
      --> ⊢ ∑ j, wgt σ i j * f j = ∑ j, cpl (σ i) (σ (i.succAbove j)) * f (i.succAbove j)
      simp [Fin.sum_univ_succAbove _ i, wgt]
    simp only [k1, k4, k3] at this
    --> this : 0 ≤ (∑ x, τ.tr (star U * U * UB.Dy (N + 1) (ins R R' σ x) T)) / 2 + (∑ x, ∑ x_1, cpl (σ x) (σ (x.succAbove x_1)) * τ.tr (star U * U * UB.Dy N (ins R (fun s' t => R (σ x) t * R s' t) (x.removeNth σ) x_1) T) - …)
    simp only [k2, sum_const, card_univ, nsmul_eq_mul]
    --> ⊢ 0 ≤ … + ↑(Fintype.card (Fin (N + 1))) * (-b * ∫ (x : Fin (N + 1) → ℝ), ∑ k ∈ A, φ k x ^ 2) + …
    rw [← mul_sum]; /-> ⊢ 0 ≤ 1 / 2 * ∑ i, … + … + … -/ linarith
  --> one : ∀ (σ : Fin (N + 1) → Bool), 0 ≤ ∑ i, 1 / 2 * τ.tr (star U * U * UB.Dy (N + 1) (ins R R' σ i) T) + ∑ i, -b * τ.tr (star U * U * UB.Dy (N + 1) (ins R R σ i) T) + ∑ i, ∑ j, cpl (σ i) (σ (i.succAbove j)) * τ.tr (star U * U * UB.Dy N (ins R (fun s' t => R (σ i) t * R s' t) (i.removeNth σ) j) T)
  refine (smul_nonneg (show 0 ≤ ((N + 1).factorial : ℝ)⁻¹ by positivity) (sum_nonneg (s := univ) fun σ _ => one σ)).trans_eq ?_
  --> ⊢ (↑(N + 1).factorial)⁻¹ • ∑ i, (∑ i_1, 1 / 2 * τ.tr (star U * U * UB.Dy (N + 1) (ins R R' i i_1) T) + ∑ i_1, -b * τ.tr (star U * U * UB.Dy (N + 1) (ins R R i i_1) T) + ∑ i_1, ∑ j, cpl (i i_1) (i (i_1.succAbove j)) * τ.tr (star U * U * UB.Dy N (ins R (fun s' t => R (i i_1) t * R s' t) (i_1.removeNth i) j) T)) = …
  simp only [sum_add_distrib, smul_add]
  --> ⊢ (↑(N + 1).factorial)⁻¹ • ∑ x, ∑ i, 1 / 2 * τ.tr (star U * U * UB.Dy (N + 1) (ins R R' x i) T) + (↑(N + 1).factorial)⁻¹ • ∑ x, ∑ i, -b * τ.tr (star U * U * UB.Dy (N + 1) (ins R R x i) T) + (↑(N + 1).factorial)⁻¹ • ∑ x, ∑ i, ∑ j, cpl (x i) (x (i.succAbove j)) * τ.tr (star U * U * UB.Dy N (ins R (fun s' t => R (x i) t * R s' t) (i.removeNth x) j) T) = …
  congr 1
  --> ⊢ (↑(N + 1).factorial)⁻¹ • ∑ x, ∑ i, 1 / 2 * τ.tr (star U * U * UB.Dy (N + 1) (ins R R' x i) T) + (↑(N + 1).factorial)⁻¹ • ∑ x, ∑ i, -b * τ.tr (star U * U * UB.Dy (N + 1) (ins R R x i) T) = τ.tr (star U * U * eta R R' (fun x => 1 / 2) (N + 1) T) + τ.tr (star U * U * eta R R (fun x => -b) (N + 1) T)
  · simp only [eta, mul_smul_comm, map_smul, mul_sum, map_sum, smul_eq_mul]
  --> ⊢ (↑(N + 1).factorial)⁻¹ • ∑ x, ∑ i, ∑ j, cpl (x i) (x (i.succAbove j)) * τ.tr (star U * U * UB.Dy N (ins R (fun s' t => R (x i) t * R s' t) (i.removeNth x) j) T) = ∑ s, τ.tr (star U * U * eta R (fun s' t => R s t * R s' t) (cpl s) N T)
  rw [sum_comm]
  --> ⊢ (↑(N + 1).factorial)⁻¹ • ∑ y, ∑ x, ∑ j, cpl (x y) (x (y.succAbove j)) * τ.tr (star U * U * UB.Dy N (ins R (fun s' t => R (x y) t * R s' t) (y.removeNth x) j) T) = …
  refine fact_sum fun i => ?_
  --> i : Fin (N + 1)
  --> ⊢ (↑N.factorial)⁻¹ • ∑ x, ∑ j, cpl (x i) (x (i.succAbove j)) * τ.tr (star U * U * UB.Dy N (ins R (fun s' t => R (x i) t * R s' t) (i.removeNth x) j) T) = …
  simp only [sum_insertNth i, Fin.insertNth_apply_same, Fin.insertNth_apply_succAbove, Fin.removeNth_insertNth, eta, mul_smul_comm, map_smul, mul_sum, map_sum, smul_eq_mul]

theorem exists_cutoff (e : ℝ × ℝ → ℝ) (he : Continuous e) (h : e (1, 0) < 0) (C : ℝ) : ∃ (T : ℝ) (χ χ' : ℝ → ℝ), 0 < T ∧ (∀ t, HasDerivAt χ (χ' t) t) ∧
    Continuous χ' ∧ (∀ t ∉ Set.Ioo 0 T, χ t = 0 ∧ χ' t = 0) ∧ ∫ t in (0 : ℝ)..T, e (χ t, χ' t) < C := by
  obtain ⟨θ, θ', d, c, lo, hi⟩ : ∃ θ θ' : ℝ → ℝ, (∀ t, HasDerivAt θ (θ' t) t) ∧ Continuous θ' ∧ (∀ t ≤ 0, θ t = 0 ∧ θ' t = 0) ∧ ∀ t, 1 ≤ t → θ t = 1 ∧ θ' t = 0 := by
    have s : ContDiff ℝ 1 Real.smoothTransition := Real.smoothTransition.contDiff (n := 1)
    refine ⟨_, _, fun t => (s.differentiable one_ne_zero t).hasDerivAt, s.continuous_deriv le_rfl, fun t ht => ?_, fun t ht => ?_⟩
    --> t : ℝ;  ht : t ≤ 0  ⊢ t.smoothTransition = 0 ∧ deriv Real.smoothTransition t = 0
    · have := Real.smoothTransition.zero_of_nonpos ht
      --> this : t.smoothTransition = 0
      exact ⟨this, IsLocalMin.deriv_eq_zero (.of_forall fun x => this.trans_le (Real.smoothTransition.nonneg x))⟩
    --> t : ℝ;  ht : 1 ≤ t  ⊢ t.smoothTransition = 1 ∧ deriv Real.smoothTransition t = 0
    · have := Real.smoothTransition.one_of_one_le ht
      --> this : t.smoothTransition = 1
      exact ⟨this, IsLocalMax.deriv_eq_zero (.of_forall fun x => (Real.smoothTransition.le_one x).trans this.ge)⟩
  have c0 : Continuous θ := continuous_iff_continuousAt.2 fun t => (d t).continuousAt
  obtain ⟨L, L0, hL⟩ := ((eventually_gt_atTop (0 : ℝ)).and ((tendsto_id.atTop_mul_const_of_neg h).eventually_lt_atBot
    (C - (∫ t in (0 : ℝ)..1, e (θ t, θ' t)) - ∫ t in (0 : ℝ)..1, e (1 - θ t, -θ' t)))).exists
  --> L : ℝ;  L0 : 0 < L
  --> hL : id L * e (1, 0) < (C - ∫ (t : ℝ) in 0..1, e (θ t, θ' t)) - ∫ (t : ℝ) in 0..1, e (1 - θ t, -θ' t)
  refine ⟨L + 2, fun t => θ t - θ (t - (L + 1)), fun t => θ' t - θ' (t - (L + 1)), by linarith, fun t => (d t).sub ((d _).comp_sub_const _ _), by fun_prop, fun t ht => ?_, ?_⟩
  --> t : ℝ;  ht : t ∉ Set.Ioo 0 (L + 2)
  --> ⊢ (fun t => θ t - θ (t - (L + 1))) t = 0 ∧ (fun t => θ' t - θ' (t - (L + 1))) t = 0
  · rcases not_and_or.1 ht with ht | ht
    --> ht : ¬0 < t
    · simp [lo t (by linarith), lo (t - (L + 1)) (by linarith)]
    --> ht : ¬t < L + 2
    · simp [hi t (by linarith), hi (t - (L + 1)) (by linarith)]
  --> ⊢ ∫ (t : ℝ) in 0..L + 2, e ((fun t => θ t - θ (t - (L + 1))) t, (fun t => θ' t - θ' (t - (L + 1))) t) < C
  set f := fun t => e (θ t - θ (t - (L + 1)), θ' t - θ' (t - (L + 1)))
  --> ⊢ intervalIntegral f 0 (L + 2) volume < C
  have i := (show Continuous f by fun_prop).intervalIntegrable (μ := volume)
  --> i : ∀ (a b : ℝ), IntervalIntegrable f volume a b
  have a1 : ∫ t in (0 : ℝ)..1, f t = ∫ t in (0 : ℝ)..1, e (θ t, θ' t) := intervalIntegral.integral_congr fun t ht => by
    --> t : ℝ;  ht : t ∈ Set.uIcc 0 1  ⊢ f t = e (θ t, θ' t)
    rw [Set.uIcc_of_le zero_le_one] at ht; /-> ht : t ∈ Set.Icc 0 1 -/ simp [f, lo (t - (L + 1)) (by linarith [ht.2])]
  have a2 : ∫ t in (1 : ℝ)..L + 1, f t = ∫ t in (1 : ℝ)..L + 1, e (1, 0) := intervalIntegral.integral_congr fun t ht => by
    --> t : ℝ;  ht : t ∈ Set.uIcc 1 (L + 1)  ⊢ f t = e (1, 0)
    rw [Set.uIcc_of_le (by linarith)] at ht; /-> ht : t ∈ Set.Icc 1 (L + 1) -/ simp [f, lo (t - (L + 1)) (by linarith [ht.2]), hi t ht.1]
  have a3 : ∫ t in L + 1..L + 2, f t = ∫ t in L + 1..L + 2, (fun t => e (1 - θ t, -θ' t)) (t - (L + 1)) := intervalIntegral.integral_congr fun t ht => by
    --> t : ℝ;  ht : t ∈ Set.uIcc (L + 1) (L + 2)  ⊢ f t = (fun t => e (1 - θ t, -θ' t)) (t - (L + 1))
    rw [Set.uIcc_of_le (by linarith)] at ht; /-> ht : t ∈ Set.Icc (L + 1) (L + 2) -/ simp [f, hi t (by linarith [ht.1])]
  rw [intervalIntegral.integral_comp_sub_right fun t => e (1 - θ t, -θ' t), sub_self, show L + 2 - (L + 1) = 1 by ring] at a3
  --> a3 : ∫ (t : ℝ) in L + 1..L + 2, f t = ∫ (x : ℝ) in 0..1, e (1 - θ x, -θ' x)
  rw [← intervalIntegral.integral_add_adjacent_intervals (i 0 1) (i 1 _), ← intervalIntegral.integral_add_adjacent_intervals (i 1 (L + 1)) (i _ (L + 2)), a1, a2, a3]
  --> ⊢ (∫ (t : ℝ) in 0..1, e (θ t, θ' t)) + ((∫ (t : ℝ) in 1..L + 1, e (1, 0)) + ∫ (x : ℝ) in 0..1, e (1 - θ x, -θ' x)) < C
  simp at hL ⊢; /-> hL : L * e (1, 0) < (C - ∫ (t : ℝ) in 0..1, e (θ t, θ' t)) - ∫ (t : ℝ) in 0..1, e (1 - θ t, -θ' t)  ⊢ (∫ (t : ℝ) in 0..1, e (θ t, θ' t)) + (L * e (1, 0) + ∫ (x : ℝ) in 0..1, e (1 - θ x, -θ' x)) < C -/ linarith

/-- The energy density of a state in the left canonical form, plus the change of `Y`, where the cutoff is `a.1` and its slope is `a.2`. -/
def density (b : ℝ) (Q Y : 𝔸) (R : Bool → 𝔸) (a : ℝ × ℝ) : 𝔸 :=
  a.1 ^ 2 • (star Q * Y + Y * Q + ∑ s, (star (R s) * Y * R s - b • (star (R s) * R s))) +
  ∑ s, (1 / 2 : ℝ) • (star (a.2 • R s + a.1 ^ 3 • (R s * Q - Q * R s)) * (a.2 • R s + a.1 ^ 3 • (R s * Q - Q * R s))) +
  a.1 ^ 4 • ∑ s, ∑ s', cpl s s' • (star (R s * R s') * (R s * R s'))

set_option maxHeartbeats 1000000 in
theorem Trace.not_claim [Nontrivial 𝔸] (τ : Trace 𝔸) {b ε : ℝ} (hε : 0 < ε) (Q Y : 𝔸) (R : Bool → 𝔸) (hc : ∀ s s', Commute (R s) (R s'))
    (hQ : star Q + Q + ∑ s, star (R s) * R s = 0) (hY : ∀ P, τ.tr (star P * density b Q Y R (1, 0) * P) ≤ -ε * ‖P‖ ^ 2) : ¬Claim b := by
  intro hb
  --> hb : Claim b  ⊢ False
  have bd : ∀ A P : 𝔸, |τ.tr (star P * A * P)| ≤ ‖τ.tr‖ * ‖A‖ * ‖P‖ ^ 2 := fun A P =>
    (τ.tr.le_opNorm_of_le norm_mul₃_le).trans_eq (by rw [norm_star]; /-> A P : 𝔸  ⊢ ‖τ.tr‖ * (‖P‖ * ‖A‖ * ‖P‖) = ‖τ.tr‖ * ‖A‖ * ‖P‖ ^ 2 -/ ring)
  let e := fun a => ‖τ.tr‖ * ‖density b Q Y R a - density b Q Y R (1, 0)‖ - ε
  have ce : Continuous e := by simp only [e, density]; fun_prop
  have he : ∀ a P, τ.tr (star P * density b Q Y R a * P) ≤ e a * ‖P‖ ^ 2 := fun a P => by
    --> a : ℝ × ℝ;  P : 𝔸  ⊢ τ.tr (star P * density b Q Y R a * P) ≤ e a * ‖P‖ ^ 2
    have := (le_abs_self _).trans (bd (density b Q Y R a - density b Q Y R (1, 0)) P)
    --> this : τ.tr (star P * (density b Q Y R a - density b Q Y R (1, 0)) * P) ≤ ‖τ.tr‖ * ‖density b Q Y R a - density b Q Y R (1, 0)‖ * ‖P‖ ^ 2
    rw [mul_sub, sub_mul, map_sub] at this
    --> this : τ.tr (star P * density b Q Y R a * P) - τ.tr (star P * density b Q Y R (1, 0) * P) ≤ …
    simp only [e]; /-> ⊢ τ.tr (star P * density b Q Y R a * P) ≤ (‖τ.tr‖ * ‖density b Q Y R a - density b Q Y R (1, 0)‖ - ε) * ‖P‖ ^ 2 -/ linarith [hY P]
  obtain ⟨T, χ, χ', hT, dχ, cχ', zχ, hint⟩ := exists_cutoff e ce (by simpa [e]) (-2 * (‖τ.tr‖ * ‖Y‖))
  --> T : ℝ;  χ χ' : ℝ → ℝ;  hT : 0 < T;  dχ : ∀ (t : ℝ), HasDerivAt χ (χ' t) t;  cχ' : Continuous χ'
  --> zχ : ∀ t ∉ Set.Ioo 0 T, χ t = 0 ∧ χ' t = 0
  --> hint : ∫ (t : ℝ) in 0..T, e (χ t, χ' t) < -2 * (‖τ.tr‖ * ‖Y‖)
  clear_value e
  have cχ : Continuous χ := continuous_iff_continuousAt.2 fun t => (dχ t).continuousAt
  obtain ⟨U, V, dU, dV, UV⟩ : ∃ U V : ℝ → 𝔸, (∀ t, HasDerivAt U (χ t ^ 2 • (Q * U t)) t) ∧ (∀ t, HasDerivAt V (-χ t ^ 2 • (V t * Q)) t) ∧ ∀ t, U t * V t = 1 := by
    have ds := fun t => ((cχ.fun_pow 2).integral_hasStrictDerivAt 0 t).hasDerivAt
    --> ds : ∀ (t : ℝ), HasDerivAt (fun u => ∫ (x : ℝ) in 0..u, χ x ^ 2) (χ t ^ 2) t
    refine ⟨_, _, fun t => (hasDerivAt_exp_smul_const' Q _).scomp t (ds t), fun t => (hasDerivAt_exp_smul_const Q _).scomp t (ds t).fun_neg, fun t => ?_⟩
    --> t : ℝ
    --> ⊢ ((fun u => NormedSpace.exp (u • Q)) ∘ fun u => ∫ (x : ℝ) in 0..u, χ x ^ 2) t * ((fun u => NormedSpace.exp (u • Q)) ∘ fun i => -∫ (x : ℝ) in 0..i, χ x ^ 2) t = 1
    let _ : NormedAlgebra ℚ 𝔸 := NormedAlgebra.restrictScalars ℚ ℝ 𝔸
    simp only [comp_apply, neg_smul]
    --> ⊢ NormedSpace.exp ((∫ (x : ℝ) in 0..t, χ x ^ 2) • Q) * NormedSpace.exp (-((∫ (x : ℝ) in 0..t, χ x ^ 2) • Q)) = 1
    rw [← NormedSpace.exp_add_of_commute (Commute.refl _).neg_right]; /-> ⊢ NormedSpace.exp ((∫ (x : ℝ) in 0..t, χ x ^ 2) • Q + -((∫ (x : ℝ) in 0..t, χ x ^ 2) • Q)) = 1 -/ simp
  have cU : Continuous U := continuous_iff_continuousAt.2 fun t => (dU t).continuousAt
  have cV : Continuous V := continuous_iff_continuousAt.2 fun t => (dV t).continuousAt
  have u1 : ∀ t A, U t * (V t * A) = A := fun t A => by rw [← mul_assoc, UV, one_mul]
  have u2 : ∀ t A, star (V t) * (star (U t) * A) = A := fun t A => by rw [← mul_assoc, ← star_mul, UV, star_one, one_mul]
  have sQ : star Q = -Q - ∑ s, star (R s) * R s := by rw [← sub_eq_zero, ← hQ]; /-> ⊢ star Q - (-Q - ∑ s, star (R s) * R s) = star Q + Q + ∑ s, star (R s) * R s -/ abel
  obtain ⟨c, dc, cT, c0⟩ : ∃ c : ℝ → ℝ, (∀ t, HasDerivAt c (-e (χ t, χ' t)) t) ∧ c T = ‖τ.tr‖ * ‖Y‖ ∧ c 0 < -(‖τ.tr‖ * ‖Y‖) := by
    refine ⟨_, fun t => ((show Continuous fun t => e (χ t, χ' t) by fun_prop).integral_hasStrictDerivAt T t).hasDerivAt.const_sub (‖τ.tr‖ * ‖Y‖), by simp, ?_⟩
    --> ⊢ ‖τ.tr‖ * ‖Y‖ - ∫ (x : ℝ) in T..0, e (χ x, χ' x) < -(‖τ.tr‖ * ‖Y‖)
    rw [intervalIntegral.integral_symm]; /-> ⊢ ‖τ.tr‖ * ‖Y‖ - -∫ (x : ℝ) in 0..T, e (χ x, χ' x) < -(‖τ.tr‖ * ‖Y‖) -/ linarith
  have cc : Continuous c := continuous_iff_continuousAt.2 fun t => (dc t).continuousAt
  let r := fun s t => χ t • (V t * R s * U t)
  let r' := fun s t => V t * (χ' t • R s + χ t ^ 3 • (R s * Q - Q * R s)) * U t
  let G := fun t => star (U t) * U t
  have dr : ∀ s t, HasDerivAt (r s) (r' s t) t := fun s t => ((dχ t).fun_smul (((dV t).mul_const (R s)).fun_mul (dU t))).congr_deriv (by
    --> s : Bool;  t : ℝ
    --> ⊢ χ t • (-χ t ^ 2 • (V t * Q) * R s * U t + V t * R s * χ t ^ 2 • (Q * U t)) + χ' t • (V t * R s * U t) = r' s t
    simp only [r', mul_add, add_mul, mul_sub, sub_mul, smul_mul_assoc, mul_smul_comm, mul_assoc]; /-> ⊢ χ t • (-χ t ^ 2 • (V t * (Q * (R s * U t))) + χ t ^ 2 • (V t * (R s * (Q * U t)))) + χ' t • (V t * (R s * U t)) = χ' t • (V t * (R s * U t)) + χ t ^ 3 • (V t * (R s * (Q * U t)) - V t * (Q * (R s * U t))) -/ module)
  have dG : ∀ t, HasDerivAt G (-∑ s, star (r s t) * G t * r s t) t := fun t => ((dU t).star.fun_mul (dU t)).congr_deriv (by
    --> t : ℝ
    --> ⊢ star (χ t ^ 2 • (Q * U t)) * U t + star (U t) * χ t ^ 2 • (Q * U t) = -∑ s, star (r s t) * G t * r s t
    simp only [r, G, star_smul, star_trivial, star_mul, sQ, Fintype.sum_bool, mul_add, add_mul, mul_sub, sub_mul, neg_mul, mul_neg, smul_mul_assoc, mul_smul_comm, mul_assoc, u1, u2]; /-> ⊢ χ t ^ 2 • (-(star (U t) * (Q * U t)) - (star (U t) * (star (R true) * (R true * U t)) + star (U t) * (star (R false) * (R false * U t)))) + χ t ^ 2 • (star (U t) * (Q * U t)) = -(χ t • χ t • (star (U t) * (star (R true) * (R true * U t))) + χ t • χ t • (star (U t) * (star (R false) * (R false * U t)))) -/ module)
  let S : Bool ⊕ Bool → Bool → ℝ → 𝔸 := Sum.elim (fun q => cond q r' r) fun s s' t => r s t * r s' t
  let w : Bool ⊕ Bool → Bool → ℝ := Sum.elim (fun q _ => cond q (1 / 2) (-b)) cpl
  have cr : ∀ s, Continuous (r s) := fun s => by fun_prop
  have cr' : ∀ s, Continuous (r' s) := fun s => by fun_prop
  have val : ∀ t P, τ.tr (star P * (star (U t) * Y * U t + c t • G t) * P) = τ.tr (star (U t * P) * Y * (U t * P)) + c t * ‖U t * P‖ ^ 2 := fun t P => by
    --> t : ℝ;  P : 𝔸
    --> ⊢ τ.tr (star P * (star (U t) * Y * U t + c t • G t) * P) = τ.tr (star (U t * P) * Y * (U t * P)) + c t * ‖U t * P‖ ^ 2
    simp [← τ.norm, G, mul_add, add_mul, mul_assoc]
  obtain ⟨K, hK⟩ := τ.series (S := S) w cr (by rintro ((_ | _) | q) s; exacts [cr s, cr' s, (cr q).mul (cr s)]) hT dG
    (fun t => (((dU t).star.mul_const Y).fun_mul (dU t)).fun_add ((dc t).fun_smul (dG t))) (by fun_prop) (fun t P => by
      --> t : ℝ;  P : 𝔸
      --> ⊢ τ.tr (star P * (star (χ t ^ 2 • (Q * U t)) * Y * U t + star (U t) * Y * χ t ^ 2 • (Q * U t) + (c t • -∑ s, star (r s t) * G t * r s t + -e (χ t, χ' t) • G t) + ∑ s, star (r s t) * (star (U t) * Y * U t + c t • G t) * r s t + ∑ q, ∑ s, w q s • (star (S q s t) * G t * S q s t)) * P) ≤ 0
      refine le_of_eq_of_le ?_ (sub_nonpos.2 (he (χ t, χ' t) (U t * P)))
      --> ⊢ … = τ.tr (star (U t * P) * density b Q Y R (χ t, χ' t) * (U t * P)) - e (χ t, χ' t) * ‖U t * P‖ ^ 2
      rw [← τ.norm, ← smul_eq_mul (e _), ← map_smul, ← map_sub]
      --> ⊢ … = τ.tr (… * (U t * P) - e (χ t, χ' t) • (star (U t * P) * (U t * P)))
      congr 1
      --> ⊢ star P * (star (χ t ^ 2 • (Q * U t)) * Y * U t + star (U t) * Y * χ t ^ 2 • (Q * U t) + (c t • -∑ s, star (r s t) * G t * r s t + -e (χ t, χ' t) • G t) + ∑ s, star (r s t) * (star (U t) * Y * U t + c t • G t) * r s t + ∑ q, ∑ s, w q s • (star (S q s t) * G t * S q s t)) * P = star (U t * P) * density b Q Y R (χ t, χ' t) * (U t * P) - e (χ t, χ' t) • (star (U t * P) * (U t * P))
      simp only [Fintype.sum_sum_type, Fintype.sum_bool, S, w, Sum.elim_inl, Sum.elim_inr, cond_true, cond_false, r, r', G, density]
      generalize χ' t • R true + χ t ^ 3 • (R true * Q - Q * R true) = K1
      --> K1 : 𝔸  ⊢ (long)
      generalize χ' t • R false + χ t ^ 3 • (R false * Q - Q * R false) = K2
      --> K2 : 𝔸  ⊢ (long)
      simp only [star_smul, star_trivial, star_mul, mul_add, add_mul, mul_sub, sub_mul, neg_mul, mul_neg, smul_mul_assoc, mul_smul_comm, mul_assoc, u1, u2]
      module)
    (fun P => by rw [val, cT]; /-> P : 𝔸  ⊢ 0 ≤ τ.tr (star (U T * P) * Y * (U T * P)) + ‖τ.tr‖ * ‖Y‖ * ‖U T * P‖ ^ 2 -/ linarith [abs_le.1 (bd Y (U T * P))])
    (by
      --> ⊢ τ.tr (star (U 0) * Y * U 0 + c 0 • G 0) < 0
      have h1 := val 0 1
      --> h1 : τ.tr (star 1 * (star (U 0) * Y * U 0 + c 0 • G 0) * 1) = τ.tr (star (U 0 * 1) * Y * (U 0 * 1)) + c 0 * ‖U 0 * 1‖ ^ 2
      simp only [star_one, one_mul, mul_one] at h1
      --> h1 : τ.tr (star (U 0) * Y * U 0 + c 0 • G 0) = τ.tr (star (U 0) * Y * U 0) + c 0 * ‖U 0‖ ^ 2
      have h2 : 0 < ‖U 0‖ ^ 2 := pow_pos (norm_pos_iff.2 (left_ne_zero_of_mul_eq_one (UV 0))) 2
      rw [h1]; nlinarith [abs_le.1 (bd Y (U 0))]) (Sum.elim 0 1)
  --> K : ℕ
  --> hK : ∑ N ∈ range K, ∑ q, τ.tr (G T * eta r (S q) (w q) (N + 1) T) < ∑ q, Sum.elim 0 1 q * τ.tr (G T * eta r (S q) (w q) K T)
  have sec := τ.sector hb dr cr' (fun s s' t => by
    --> s s' : Bool;  t : ℝ  ⊢ Commute (r s t) (r s' t)
    simp only [Commute, SemiconjBy, r, smul_mul_assoc, mul_smul_comm, mul_assoc, u1, (hc s s').left_comm]) hT (fun s t ht => by simp [r, r', zχ t ht]) (U T)
  --> sec : ∀ (N : ℕ), 0 ≤ τ.tr (star (U T) * U T * eta r r' (fun x => 1 / 2) (N + 1) T) + τ.tr (star (U T) * U T * eta r r (fun x => -b) (N + 1) T) + ∑ s, τ.tr (star (U T) * U T * eta r (fun s' t => r s t * r s' t) (cpl s) N T)
  refine hK.not_ge ?_
  --> ⊢ ∑ q, Sum.elim 0 1 q * τ.tr (G T * eta r (S q) (w q) K T) ≤ ∑ N ∈ range K, ∑ q, τ.tr (G T * eta r (S q) (w q) (N + 1) T)
  clear hK
  induction K with
  --> ⊢ ∑ q, Sum.elim 0 1 q * τ.tr (G T * eta r (S q) (w q) 0 T) ≤ ∑ N ∈ range 0, …
  | zero => simp [eta]
  | succ K ih =>
    --> ih : ∑ q, Sum.elim 0 1 q * τ.tr (G T * eta r (S q) (w q) K T) ≤ ∑ N ∈ range K, ∑ q, τ.tr (G T * eta r (S q) (w q) (N + 1) T)
    --> ⊢ ∑ q, Sum.elim 0 1 q * τ.tr (G T * eta r (S q) (w q) (K + 1) T) ≤ ∑ N ∈ range (K + 1), …
    have := sec K
    --> this : 0 ≤ τ.tr (star (U T) * U T * eta r r' (fun x => 1 / 2) (K + 1) T) + τ.tr (star (U T) * U T * eta r r (fun x => -b) (K + 1) T) + ∑ s, τ.tr (star (U T) * U T * eta r (fun s' t => r s t * r s' t) (cpl s) K T)
    rw [sum_range_succ]
    --> ⊢ … ≤ ∑ x ∈ range K, ∑ q, τ.tr (G T * eta r (S q) (w q) (x + 1) T) + ∑ q, τ.tr (G T * eta r (S q) (w q) (K + 1) T)
    simp only [Fintype.sum_sum_type, Fintype.sum_bool, S, w, Sum.elim_inl, Sum.elim_inr, cond_true, cond_false, G, Pi.zero_apply, Pi.one_apply] at ih this ⊢
    --> this : 0 ≤ … + (τ.tr (star (U T) * U T * eta r (fun s' t => r true t * r s' t) (cpl true) K T) + τ.tr (star (U T) * U T * eta r (fun s' t => r false t * r s' t) (cpl false) K T))
    --> ⊢ (long)
    linarith
end UB
end

/-! # From the numerical facts to the two bounds -/
noncomputable section
namespace Numerics
open Finset

abbrev Z := Fin nv → ℝ
def mono (a : ℕ) (z : Z) : ℝ := ∏ v : Fin nv, z v ^ ex a v
def ev (P : ℕ → ℕ → ℝ) (l r : ℕ → ℝ) : ℝ := ∑ a ∈ range nm, ∑ b ∈ range nm, P a b * (l a * r b)
def pv (P : ℕ → ℕ → ℝ) (z : Z × Z) : ℝ := ev P (mono · z.1) (mono · z.2)
def field (A : ℕ → ℕ → ℝ) (z : Z) : Z := fun v => ∑ j ∈ range nt, A v j * mono j z
def fl (z : Z) : Z := fun v => parity v * z v

theorem mono_smooth (a : ℕ) : ContDiff ℝ 1 (mono a) := contDiff_prod fun _ _ => by fun_prop
theorem val_smooth (P : ℕ → ℕ → ℝ) : ContDiff ℝ 1 (pv P) := by have := mono_smooth; unfold pv ev; /-> this : ∀ (a : ℕ), ContDiff ℝ 1 (mono a)  ⊢ ContDiff ℝ 1 fun z => ∑ a ∈ range nm, ∑ b ∈ range nm, P a b * ((fun x => mono x z.1) a * (fun x => mono x z.2) b) -/ fun_prop
theorem field_smooth (A : ℕ → ℕ → ℝ) : ContDiff ℝ 1 (field A) := by have := mono_smooth; unfold field; /-> this : ∀ (a : ℕ), ContDiff ℝ 1 (mono a)  ⊢ ContDiff ℝ 1 fun z v => ∑ j ∈ range nt, A (↑v) j * mono j z -/ fun_prop
theorem fl_smooth : ContDiff ℝ 1 fl := by unfold fl; /-> ⊢ ContDiff ℝ 1 fun z v => parity ↑v * z v -/ fun_prop
theorem mono_fl (a : ℕ) (z : Z) : mono a (fl z) = sign a * mono a z := by simp [mono, fl, sign, prod_range, mul_pow, prod_mul_distrib]

theorem val_add (P Q : ℕ → ℕ → ℝ) (z) : pv (fun a b => P a b + Q a b) z = pv P z + pv Q z := by simp [pv, ev, add_mul, sum_add_distrib]
theorem val_sub (P Q : ℕ → ℕ → ℝ) (z) : pv (fun a b => P a b - Q a b) z = pv P z - pv Q z := by simp [pv, ev, sub_mul]
theorem val_mul (c : ℝ) (P : ℕ → ℕ → ℝ) (z) : pv (fun a b => c * P a b) z = c * pv P z := by simp [pv, ev, mul_sum, mul_assoc]
theorem val_congr {P Q : ℕ → ℕ → ℝ} (e : ∀ a < nm, ∀ b < nm, P a b = Q a b) (z) : pv P z = pv Q z := by
  unfold pv ev; /-> ⊢ ∑ a ∈ range nm, ∑ b ∈ range nm, P a b * ((fun x => mono x z.1) a * (fun x => mono x z.2) b) = ∑ a ∈ range nm, ∑ b ∈ range nm, Q a b * ((fun x => mono x z.1) a * (fun x => mono x z.2) b) -/ exact sum_congr rfl fun a ha => sum_congr rfl fun b hb => by rw [e a (mem_range.1 ha) b (mem_range.1 hb)]
theorem val_swap (P : ℕ → ℕ → ℝ) (z : Z × Z) : pv (fun a b => P b a) z = pv P (z.2, z.1) := by
  unfold pv ev; rw [sum_comm]; /-> ⊢ ∑ y ∈ range nm, ∑ x ∈ range nm, (fun a b => P b a) x y * ((fun x => mono x z.1) x * (fun x => mono x z.2) y) = ∑ a ∈ range nm, ∑ b ∈ range nm, P a b * ((fun x => mono x (z.2, z.1).1) a * (fun x => mono x (z.2, z.1).2) b) -/ simp only [mul_comm (mono _ z.1)]
theorem val_fl (P : ℕ → ℕ → ℝ) (z : Z × Z) : pv (fun a b => P a b * (sign a * sign b)) z = pv P (fl z.1, fl z.2) := by
  unfold pv ev; /-> ⊢ ∑ a ∈ range nm, ∑ b ∈ range nm, … a b * ((fun x => mono x z.1) a * (fun x => mono x z.2) b) = ∑ a ∈ range nm, ∑ b ∈ range nm, P a b * ((fun x => mono x (fl z.1, fl z.2).1) a * (fun x => mono x (fl z.1, fl z.2).2) b) -/ exact sum_congr rfl fun a _ => sum_congr rfl fun b _ => by simp only [mono_fl]; /-> a : ℕ;  x✝¹ : a ∈ range nm;  b : ℕ;  x✝ : b ∈ range nm  ⊢ P a b * (sign a * sign b) * (mono a z.1 * mono b z.2) = P a b * (sign a * mono a z.1 * (sign b * mono b z.2)) -/ ring

theorem shrink {n m : ℕ} (h : n ≤ m) (f : ℕ → ℝ) (h0 : ∀ a < m, ¬a < n → f a = 0) : ∑ a ∈ range n, f a = ∑ a ∈ range m, f a :=
  sum_subset (range_mono h) (by simpa using h0)

theorem find_spec {q t a b : ℕ} (h : find q t a b < ns) :
    listed (find q t a b) 0 = q ∧ listed (find q t a b) 1 = t ∧ listed (find q t a b) 2 = a ∧ listed (find q t a b) 3 = b := by
  simp only [find] at h ⊢
  --> h : (if offset q t b + a < ns ∧ listed (offset q t b + a) 0 = q ∧ listed (offset q t b + a) 1 = t ∧ listed (offset q t b + a) 2 = a ∧ listed (offset q t b + a) 3 = b then offset q t b + a else ns) < ns
  --> ⊢ (long)
  split_ifs at h ⊢ with h1
  --> h1 : offset q t b + a < ns ∧ listed (offset q t b + a) 0 = q ∧ listed (offset q t b + a) 1 = t ∧ listed (offset q t b + a) 2 = a ∧ listed (offset q t b + a) 3 = b
  --> h : offset q t b + a < ns
  --> ⊢ listed (offset q t b + a) 0 = q ∧ listed (offset q t b + a) 1 = t ∧ listed (offset q t b + a) 2 = a ∧ listed (offset q t b + a) 3 = b
  exacts [h1.2, h.false.elim]

theorem slot_spec {q i j : ℕ} (h : slot q i j < ns) : mul (basis q i 1) (basis q j 1) < nm ∧ mul (basis q i 2) (basis q j 2) < nm ∧
    slot q i j = find q (basis q i 0 + basis q j 0) (mul (basis q i 1) (basis q j 1)) (mul (basis q i 2) (basis q j 2)) := by
  simp only [slot] at h ⊢
  --> h : (if mul (basis q i 1) (basis q j 1) < nm ∧ mul (basis q i 2) (basis q j 2) < nm then find q (basis q i 0 + basis q j 0) (mul (basis q i 1) (basis q j 1)) (mul (basis q i 2) (basis q j 2)) else ns) < ns
  --> ⊢ … ∧ … ∧ (if mul (basis q i 1) (basis q j 1) < nm ∧ mul (basis q i 2) (basis q j 2) < nm then … else ns) = find q (basis q i 0 + basis q j 0) (mul (basis q i 1) (basis q j 1)) (mul (basis q i 2) (basis q j 2))
  split_ifs at h ⊢ with h1
  --> h1 : mul (basis q i 1) (basis q j 1) < nm ∧ mul (basis q i 2) (basis q j 2) < nm
  --> h : find q (basis q i 0 + basis q j 0) (mul (basis q i 1) (basis q j 1)) (mul (basis q i 2) (basis q j 2)) < ns
  --> ⊢ mul (basis q i 1) (basis q j 1) < nm ∧ mul (basis q i 2) (basis q j 2) < nm ∧ find q (basis q i 0 + basis q j 0) (mul (basis q i 1) (basis q j 1)) (mul (basis q i 2) (basis q j 2)) = find q (basis q i 0 + basis q j 0) (mul (basis q i 1) (basis q j 1)) (mul (basis q i 2) (basis q j 2))
  exacts [⟨h1.1, h1.2, rfl⟩, h.false.elim]

variable (h : Facts)
include h

theorem mono_zero (z : Z) : mono 0 z = 1 := prod_eq_one fun v _ => by rw [h.1.2.2 v v.2, pow_zero]
theorem nm_pos : 0 < nm := h.1.1.trans_le h.1.2.1

theorem mono_single (v : Fin nv) (z : Z) : mono (single v) z = z v := by
  rw [mono, prod_congr rfl fun (w : Fin nv) _ => by rw [(h.2.1 v v.2).2 w w.2]]
  --> ⊢ (∏ w, z w ^ if ↑w = ↑v then 1 else 0) = z v
  simp [Fin.val_inj]

theorem mono_mul {a b : ℕ} (ha : a < nm) (hb : b < nm) (hm : mul a b < nm) (z : Z) : mono (mul a b) z = mono a z * mono b z := by
  simp only [mono, ← prod_mul_distrib, ← pow_add]
  --> ⊢ ∏ v, z v ^ ex (mul a b) ↑v = ∏ x, z x ^ (ex a ↑x + ex b ↑x)
  exact prod_congr rfl fun v _ => by rw [(h.2.2.1 a ha b hb).resolve_left hm.not_ge v v.2]

theorem collect (X : ℕ → ℕ → ℝ) (fit : ∀ b < nm, ∀ j < nt, mul b j < nm ∨ X b j = 0) (z : Z) :
    ∑ c ∈ range nm, (∑ j ∈ range nt, if quo c j < nm then X (quo c j) j else 0) * mono c z =
      ∑ b ∈ range nm, ∑ j ∈ range nt, X b j * (mono b z * mono j z) := by
  simp only [sum_mul]
  --> ⊢ ∑ x ∈ range nm, ∑ i ∈ range nt, (if quo x i < nm then X (quo x i) i else 0) * mono x z = …
  rw [sum_comm, sum_comm (s := range nm)]
  --> ⊢ ∑ y ∈ range nt, ∑ x ∈ range nm, (if quo x y < nm then X (quo x y) y else 0) * mono x z = ∑ y ∈ range nt, ∑ x ∈ range nm, X x y * (mono x z * mono y z)
  refine sum_congr rfl fun j hj => ?_
  --> j : ℕ;  hj : j ∈ range nt
  --> ⊢ ∑ x ∈ range nm, (if quo x j < nm then X (quo x j) j else 0) * mono x z = ∑ x ∈ range nm, X x j * (mono x z * mono j z)
  rw [mem_range] at hj
  --> hj : j < nt
  have h1 := fun b hb => h.2.2.2.1 b hb j hj
  --> h1 : ∀ b < nm, nm ≤ mul b j ∨ quo (mul b j) j = b
  have h2 := fun b hb => h.2.2.2.2.1 b hb j hj
  --> h2 : ∀ b < nm, nm ≤ quo b j ∨ mul (quo b j) j = b
  trans ∑ c ∈ range nm, ∑ b ∈ range nm, if quo c j = b then X b j * mono c z else 0
  --> ⊢ … = ∑ c ∈ range nm, ∑ b ∈ range nm, if quo c j = b then X b j * mono c z else 0
  · simp
  --> ⊢ (∑ c ∈ range nm, ∑ b ∈ range nm, if quo c j = b then X b j * mono c z else 0) = …
  rw [sum_comm]
  --> ⊢ (∑ y ∈ range nm, ∑ x ∈ range nm, if quo x j = y then X y j * mono x z else 0) = …
  refine sum_congr rfl fun b hb => ?_
  --> b : ℕ;  hb : b ∈ range nm
  --> ⊢ (∑ x ∈ range nm, if quo x j = b then X b j * mono x z else 0) = X b j * (mono b z * mono j z)
  rw [mem_range] at hb
  --> hb : b < nm
  trans ∑ c ∈ range nm, if mul b j = c then X b j * mono c z else 0
  --> ⊢ … = ∑ c ∈ range nm, if mul b j = c then X b j * mono c z else 0
  · exact sum_congr rfl fun c hc => if_congr (by rw [mem_range] at hc; have := h1 b hb; have := h2 c hc; clear h h1 h2 fit; grind) rfl rfl
  --> ⊢ (∑ c ∈ range nm, if mul b j = c then X b j * mono c z else 0) = X b j * (mono b z * mono j z)
  rcases fit b hb j hj with e | e
  --> e : mul b j < nm
  · simp [e, mono_mul h hb (hj.trans_le h.1.2.1) e]
  --> e : X b j = 0
  · simp [e]

theorem mono_split {a : ℕ} (ha : a < nm) (h0 : a ≠ 0) : parent a < a ∧ ∃ v : Fin nv, last a = v ∧ ∀ z, mono a z = mono (parent a) z * z v := by
  obtain ⟨h1, h2, h3⟩ := (h.2.2.2.2.2.1 a ha).resolve_left h0
  --> h1 : parent a < a;  h2 : last a < nv;  h3 : mul (parent a) (single (last a)) = a
  refine ⟨h1, ⟨_, h2⟩, rfl, fun z => ?_⟩
  --> z : Z  ⊢ mono a z = mono (parent a) z * z ⟨last a, h2⟩
  rw [← mono_single h _ z, ← mono_mul h (h1.trans ha) ((h.2.1 _ h2).1.trans_le h.1.2.1) (h3.trans_lt ha), h3]

theorem mono_jump (z : Z) (a : ℕ) : a < nm → mono a (field jump z) = ∑ c ∈ range nm, jumped a c * mono c z := by
  induction a using Nat.strong_induction_on with
  | _ a ih =>
    --> ih : ∀ m < a, m < nm → mono m (field jump z) = ∑ c ∈ range nm, jumped m c * mono c z
    intro ha
    --> ha : a < nm
    rw [sum_congr rfl fun c _ => by rw [jumped]]
    --> ⊢ mono a (field jump z) = ∑ c ∈ range nm, (if parent a < a then ∑ j ∈ range nt, if quo c j < nm then jumped (parent a) (quo c j) * jump (last a) j else 0 else if c = 0 then 1 else 0) * mono c z
    by_cases h0 : a = 0
    --> h0 : a = 0
    · simp [h0, mono_zero h, nm_pos h]
    --> h0 : ¬a = 0
    obtain ⟨h1, v, hv, e⟩ := mono_split h ha h0
    --> h1 : parent a < a;  v : Fin nv;  hv : last a = ↑v;  e : ∀ (z : Z), mono a z = mono (parent a) z * z v
    simp only [if_pos h1]
    --> ⊢ mono a (field jump z) = ∑ x ∈ range nm, (∑ j ∈ range nt, if quo x j < nm then jumped (parent a) (quo x j) * jump (last a) j else 0) * mono x z
    rw [collect h (fun b j => jumped (parent a) b * jump (last a) j) fun b hb j hj => (h.2.2.2.2.2.2.2.2.1 a ha b hb j hj).resolve_left h0,
      e, ih _ h1 (h1.trans ha), field, sum_mul_sum, hv]
    --> ⊢ ∑ i ∈ range nm, ∑ j ∈ range nt, jumped (parent a) i * mono i z * (jump (↑v) j * mono j z) = ∑ b ∈ range nm, ∑ j ∈ range nt, jumped (parent a) b * jump (↑v) j * (mono b z * mono j z)
    exact sum_congr rfl fun _ _ => sum_congr rfl fun _ _ => by ring

theorem mono_flow (z : Z) (s : ℝ) (a : ℕ) : a < nm → HasDerivAt (fun t : ℝ => mono a (z + t • s • field flow z)) (s * ∑ c ∈ range nm, flowed a c * mono c z) 0 := by
  induction a using Nat.strong_induction_on with
  | _ a ih =>
    --> ih : ∀ m < a, m < nm → HasDerivAt (fun t => mono m (z + t • s • field flow z)) (s * ∑ c ∈ range nm, flowed m c * mono c z) 0
    intro ha
    --> ha : a < nm
    rw [sum_congr rfl fun c _ => by rw [flowed]]
    --> ⊢ HasDerivAt … (s * ∑ c ∈ range nm, (if parent a < a then ∑ j ∈ range nt, if quo c j < nm then (if j = single (last a) then flowed (parent a) (quo c j) else 0) + if quo c j = parent a then flow (last a) j else 0 else 0 else 0) * mono c z) 0
    by_cases h0 : a = 0
    --> h0 : a = 0
    · simpa [h0, mono_zero h] using hasDerivAt_const (0 : ℝ) (1 : ℝ)
    --> h0 : ¬a = 0
    obtain ⟨h1, v, hv, e⟩ := mono_split h ha h0
    --> h1 : parent a < a;  v : Fin nv;  hv : last a = ↑v;  e : ∀ (z : Z), mono a z = mono (parent a) z * z v
    simp only [if_pos h1, e]
    --> ⊢ HasDerivAt (fun t => mono (parent a) (z + t • s • field flow z) * (z + t • s • field flow z) v) (s * ∑ x ∈ range nm, (∑ j ∈ range nt, if quo x j < nm then (if j = single (last a) then flowed (parent a) (quo x j) else 0) + if quo x j = parent a then flow (last a) j else 0 else 0) * mono x z) 0
    rw [collect h (fun b j => (if j = single (last a) then flowed (parent a) b else 0) + if b = parent a then flow (last a) j else 0)
      fun b hb j hj => (h.2.2.2.2.2.2.2.2.2.1 a ha b hb j hj).resolve_left h0]
    --> ⊢ HasDerivAt … (s * ∑ b ∈ range nm, ∑ j ∈ range nt, ((if j = single (last a) then flowed (parent a) b else 0) + if b = parent a then flow (last a) j else 0) * (mono b z * mono j z)) 0
    refine ((ih _ h1 (h1.trans ha)).fun_mul ((hasDerivAt_mul_const (s * field flow z v)).const_add (z v))).congr_deriv ?_
    --> ⊢ (s * ∑ c ∈ range nm, flowed (parent a) c * mono c z) * (z v + 0 * (s * field flow z v)) + mono (parent a) (z + 0 • s • field flow z) * (s * field flow z v) = s * …
    simp only [add_mul, sum_add_distrib, hv, ite_mul, zero_mul, sum_ite_eq', sum_ite_irrel, sum_const_zero, mem_range, (h.2.1 v v.2).1, h1.trans ha, if_true,
      mono_single h, zero_smul, add_zero, field, mul_add, mul_sum, sum_mul]
    --> ⊢ ∑ i ∈ range nm, s * (flowed (parent a) i * mono i z) * z v + ∑ i ∈ range nt, mono (parent a) z * (s * (flow (↑v) i * mono i z)) = ∑ i ∈ range nm, s * (flowed (parent a) i * (mono i z * z v)) + ∑ i ∈ range nt, s * (flow (↑v) i * (mono (parent a) z * mono i z))
    congr 1 <;> exact sum_congr rfl fun _ _ => by ring

theorem act {p : ℕ} (hp : p < nu + 3) (O : ℕ → ℕ → ℝ) {l r l' r' : ℕ → ℝ} (hl : ∀ a < nm, l' a = ∑ c ∈ range nm, O a c * l c)
    (hr : ∀ a < nm, r' a = ∑ c ∈ range nm, O a c * r c) :
    ev (fun c d => ∑ a ∈ range (width p d), poly p a d * O a c - ∑ b ∈ range (width p c), poly p c b * O b d) l r = ev (poly p) l' r - ev (poly p) l r' := by
  have w := h.2.2.2.2.2.2.2.2.2.2.1 p hp
  --> w : ∀ b < nm, width p b ≤ nm ∧ ∀ a < nm, a < width p b ∨ poly p a b = 0 ∧ poly p b a = 0
  simp only [ev, sub_mul, sum_sub_distrib]
  --> ⊢ ∑ x ∈ range nm, ∑ x_1 ∈ range nm, (∑ a ∈ range (width p x_1), poly p a x_1 * O a x) * (l x * r x_1) - ∑ x ∈ range nm, ∑ x_1 ∈ range nm, (∑ b ∈ range (width p x), poly p x b * O b x_1) * (l x * r x_1) = ∑ a ∈ range nm, ∑ b ∈ range nm, poly p a b * (l' a * r b) - ∑ a ∈ range nm, ∑ b ∈ range nm, poly p a b * (l a * r' b)
  congr 1
  --> ⊢ ∑ x ∈ range nm, ∑ x_1 ∈ range nm, (∑ a ∈ range (width p x_1), poly p a x_1 * O a x) * (l x * r x_1) = ∑ a ∈ range nm, ∑ b ∈ range nm, poly p a b * (l' a * r b)
  · rw [sum_comm, sum_comm (f := fun a b => poly p a b * (l' a * r b))]
    --> ⊢ ∑ y ∈ range nm, ∑ x ∈ range nm, (∑ a ∈ range (width p y), poly p a y * O a x) * (l x * r y) = ∑ y ∈ range nm, ∑ x ∈ range nm, poly p x y * (l' x * r y)
    refine sum_congr rfl fun d hd => ?_
    --> d : ℕ;  hd : d ∈ range nm
    --> ⊢ ∑ x ∈ range nm, (∑ a ∈ range (width p d), poly p a d * O a x) * (l x * r d) = ∑ x ∈ range nm, poly p x d * (l' x * r d)
    obtain ⟨w1, w2⟩ := w d (mem_range.1 hd)
    --> w1 : width p d ≤ nm;  w2 : ∀ a < nm, a < width p d ∨ poly p a d = 0 ∧ poly p d a = 0
    simp only [fun c => shrink w1 (fun a => poly p a d * O a c) fun a ha hn => by simp [((w2 a ha).resolve_left hn).1], sum_mul]
    --> ⊢ ∑ x ∈ range nm, ∑ i ∈ range nm, poly p i d * O i x * (l x * r d) = ∑ x ∈ range nm, poly p x d * (l' x * r d)
    rw [sum_comm]
    --> ⊢ ∑ y ∈ range nm, ∑ x ∈ range nm, poly p y d * O y x * (l x * r d) = ∑ x ∈ range nm, poly p x d * (l' x * r d)
    exact sum_congr rfl fun a ha => by simp only [hl a (mem_range.1 ha), sum_mul, mul_sum, mul_assoc]
  --> ⊢ ∑ x ∈ range nm, ∑ x_1 ∈ range nm, (∑ b ∈ range (width p x), poly p x b * O b x_1) * (l x * r x_1) = ∑ a ∈ range nm, ∑ b ∈ range nm, poly p a b * (l a * r' b)
  · refine sum_congr rfl fun d hd => ?_
    --> d : ℕ;  hd : d ∈ range nm
    --> ⊢ ∑ x ∈ range nm, (∑ b ∈ range (width p d), poly p d b * O b x) * (l d * r x) = ∑ b ∈ range nm, poly p d b * (l d * r' b)
    obtain ⟨w1, w2⟩ := w d (mem_range.1 hd)
    --> w1 : width p d ≤ nm;  w2 : ∀ a < nm, a < width p d ∨ poly p a d = 0 ∧ poly p d a = 0
    simp only [fun c => shrink w1 (fun a => poly p d a * O a c) fun a ha hn => by simp [((w2 a ha).resolve_left hn).2], sum_mul]
    --> ⊢ ∑ x ∈ range nm, ∑ i ∈ range nm, poly p d i * O i x * (l d * r x) = ∑ b ∈ range nm, poly p d b * (l d * r' b)
    rw [sum_comm]
    --> ⊢ ∑ y ∈ range nm, ∑ x ∈ range nm, poly p d y * O y x * (l d * r x) = ∑ b ∈ range nm, poly p d b * (l d * r' b)
    exact sum_congr rfl fun a ha => by simp only [hr a (mem_range.1 ha), mul_sum, mul_assoc, mul_left_comm (l d)]

theorem val_step {p : ℕ} (hp : p < nu + 3) (z : Z × Z) : pv (step p) z = LB.Jmp (field jump) (pv (poly p)) z :=
  act h hp jumped (mono_jump h z.1) (mono_jump h z.2)

theorem val_other {p : ℕ} (hp : p < nu + 3) (z : Z × Z) : pv (other p) z = LB.Jmp (fun z => fl (field jump (fl z))) (pv (poly p)) z := by
  have : ∀ z, ∀ a < nm, mono a (fl (field jump (fl z))) = ∑ c ∈ range nm, sign a * jumped a c * sign c * mono c z := fun z a ha => by
    --> z : Z;  a : ℕ;  ha : a < nm
    --> ⊢ mono a (fl (field jump (fl z))) = ∑ c ∈ range nm, sign a * jumped a c * sign c * mono c z
    simp only [mono_fl, mono_jump h _ a ha, mul_sum, mul_assoc]
  exact act h hp (fun a c => sign a * jumped a c * sign c) (this z.1) (this z.2)

theorem line_der {p : ℕ} (hp : p < nu + 3) (z : Z × Z) :
    HasDerivAt (fun t : ℝ => pv (poly p) (z.1 + t • field flow z.1, z.2 + t • -field flow z.2)) (pv (der p) z) 0 := by
  have := HasDerivAt.fun_sum (u := range nm) fun a ha => HasDerivAt.fun_sum (u := range nm) fun b hb =>
    ((mono_flow h z.1 1 a (mem_range.1 ha)).fun_mul (mono_flow h z.2 (-1) b (mem_range.1 hb))).const_mul (poly p a b)
  --> this : HasDerivAt (fun y => ∑ i ∈ range nm, ∑ i_1 ∈ range nm, poly p i i_1 * (mono i (z.1 + y • 1 • field flow z.1) * mono i_1 (z.2 + y • -1 • field flow z.2))) (∑ i ∈ range nm, ∑ i_1 ∈ range nm, poly p i i_1 * ((1 * ∑ c ∈ range nm, flowed i c * mono c z.1) * mono i_1 (z.2 + 0 • -1 • field flow z.2) + mono i (z.1 + 0 • 1 • field flow z.1) * (-1 * ∑ c ∈ range nm, flowed i_1 c * mono c z.2))) 0
  simp only [one_smul, neg_smul, zero_smul, add_zero] at this
  --> this : HasDerivAt (fun y => ∑ x ∈ range nm, ∑ x_1 ∈ range nm, poly p x x_1 * (mono x (z.1 + y • field flow z.1) * mono x_1 (z.2 + y • -field flow z.2))) (∑ x ∈ range nm, ∑ x_1 ∈ range nm, poly p x x_1 * ((1 * ∑ c ∈ range nm, flowed x c * mono c z.1) * mono x_1 z.2 + mono x z.1 * (-1 * ∑ c ∈ range nm, flowed x_1 c * mono c z.2))) 0
  refine this.congr_deriv (Eq.trans ?_ (act h hp flowed (fun _ _ => rfl) fun _ _ => rfl).symm)
  --> ⊢ ∑ x ∈ range nm, ∑ x_1 ∈ range nm, poly p x x_1 * ((1 * ∑ c ∈ range nm, flowed x c * mono c z.1) * mono x_1 z.2 + mono x z.1 * (-1 * ∑ c ∈ range nm, flowed x_1 c * mono c z.2)) = (ev (poly p) (fun x => ∑ c ∈ range nm, flowed x c * mono c z.1) fun x => mono x z.2) - ev (poly p) (fun x => mono x z.1) fun x => ∑ c ∈ range nm, flowed x c * mono c z.2
  simp only [ev, ← sum_sub_distrib]
  --> ⊢ … = ∑ x ∈ range nm, ∑ x_1 ∈ range nm, (poly p x x_1 * ((∑ c ∈ range nm, flowed x c * mono c z.1) * mono x_1 z.2) - poly p x x_1 * (mono x z.1 * ∑ c ∈ range nm, flowed x_1 c * mono c z.2))
  exact sum_congr rfl fun _ _ => sum_congr rfl fun _ _ => by ring

theorem val_one (z : Z × Z) : pv one z = 1 := by simp [pv, ev, one, nm_pos h, mono_zero h]

theorem val_square (z : Z × Z) : pv square z = ∑ v, z.1 v ^ 2 := by
  simp only [pv, ev, square, ite_mul, zero_mul, sum_ite_eq', mem_range, nm_pos h, if_true, mono_zero h, sum_mul]
  --> ⊢ (∑ x ∈ range nm, ∑ x_1 ∈ range nv, if x = mul (single x_1) (single x_1) then 1 * (mono x z.1 * 1) else 0) = ∑ v, z.1 v ^ 2
  rw [sum_comm, sum_range]
  --> ⊢ (∑ i, ∑ x ∈ range nm, if x = mul (single ↑i) (single ↑i) then 1 * (mono x z.1 * 1) else 0) = ∑ v, z.1 v ^ 2
  refine sum_congr rfl fun v _ => ?_
  --> v : Fin nv;  x✝ : v ∈ univ
  --> ⊢ (∑ x ∈ range nm, if x = mul (single ↑v) (single ↑v) then 1 * (mono x z.1 * 1) else 0) = z.1 v ^ 2
  have h1 := h.2.2.2.2.2.2.2.2.2.2.2.2.2.2.1 v v.2
  --> h1 : mul (single ↑v) (single ↑v) < nm
  have h2 := (h.2.1 v v.2).1.trans_le h.1.2.1
  --> h2 : single ↑v < nm
  simp [h1, mono_mul h h2 h2 h1, mono_single h, pow_two]

theorem val_cross (z : Z × Z) : pv cross z = pv rest z * pv ref z := by
  have fit : ∀ a < nm, ∀ b < nm, ∀ i < nt, ∀ j < nt, (mul a i < nm ∧ mul b j < nm) ∨ rest a b * drift i j = 0 := fun a ha b hb i hi j hj => by
    --> a : ℕ;  ha : a < nm;  b : ℕ;  hb : b < nm;  i : ℕ;  hi : i < nt;  j : ℕ;  hj : j < nt
    --> ⊢ mul a i < nm ∧ mul b j < nm ∨ rest a b * drift i j = 0
    rcases h.2.2.2.2.2.2.2.2.2.2.2.2.2.1 a ha b hb with e | e
    --> e : rest a b = 0
    · simp [e]
    --> e : ∀ i < nt, ∀ j < nt, drift i j = 0 ∨ mul a i < nm ∧ mul b j < nm
    · rcases e i hi j hj with e | e <;> simp [e]
  have e1 : pv ref z = ∑ i ∈ range nt, ∑ j ∈ range nt, drift i j * (mono i z.1 * mono j z.2) := by
    rw [pv, ev, ← shrink h.1.2.1 _ fun a _ ha => by simp [ref, ha]]
    --> ⊢ ∑ a ∈ range nt, ∑ b ∈ range nm, ref a b * (mono a z.1 * mono b z.2) = …
    refine sum_congr rfl fun i hi => ?_
    --> i : ℕ;  hi : i ∈ range nt
    --> ⊢ ∑ b ∈ range nm, ref i b * (mono i z.1 * mono b z.2) = ∑ j ∈ range nt, drift i j * (mono i z.1 * mono j z.2)
    rw [← shrink h.1.2.1 _ fun a _ ha => by simp [ref, ha]]
    --> ⊢ ∑ a ∈ range nt, ref i a * (mono i z.1 * mono a z.2) = ∑ j ∈ range nt, drift i j * (mono i z.1 * mono j z.2)
    exact sum_congr rfl fun j hj => by simp [ref, mem_range.1 hi, mem_range.1 hj]
  let X := fun a i => ∑ d ∈ range nm, (∑ j ∈ range nt, if quo d j < nm then rest a (quo d j) * drift i j else 0) * mono d z.2
  have hX : ∀ a < nm, ∀ i < nt, X a i = _ := fun a ha i hi =>
    collect h (fun b j => rest a b * drift i j) (fun b hb j hj => (fit a ha b hb i hi j hj).imp_left And.right) z.2
  --> hX : ∀ a < nm, ∀ i < nt, X a i = ∑ b ∈ range nm, ∑ j ∈ range nt, rest a b * drift i j * (mono b z.2 * mono j z.2)
  have e2 := collect h X (fun a ha i hi => or_iff_not_imp_left.2 fun hn => (hX a ha i hi).trans (sum_eq_zero fun b hb => sum_eq_zero fun j hj => by
    --> a : ℕ;  ha : a < nm;  i : ℕ;  hi : i < nt;  hn : ¬mul a i < nm;  b : ℕ;  hb : b ∈ range nm;  j : ℕ
    --> hj : j ∈ range nt  ⊢ rest a b * drift i j * (mono b z.2 * mono j z.2) = 0
    rw [(fit a ha b (mem_range.1 hb) i hi j (mem_range.1 hj)).resolve_left fun e => hn e.1, zero_mul])) z.1
  --> e2 : ∑ c ∈ range nm, (∑ j ∈ range nt, if quo c j < nm then X (quo c j) j else 0) * mono c z.1 = ∑ b ∈ range nm, ∑ j ∈ range nt, X b j * (mono b z.1 * mono j z.1)
  refine Eq.trans ?_ (e2.trans ?_)
  --> ⊢ pv cross z = ∑ c ∈ range nm, (∑ j ∈ range nt, if quo c j < nm then X (quo c j) j else 0) * mono c z.1
  · rw [pv, ev]
    --> ⊢ ∑ a ∈ range nm, ∑ b ∈ range nm, cross a b * (mono a z.1 * mono b z.2) = …
    refine sum_congr rfl fun c _ => ?_
    --> c : ℕ;  x✝ : c ∈ range nm  ⊢ ∑ b ∈ range nm, cross c b * (mono c z.1 * mono b z.2) = …
    simp only [cross, sum_mul (s := range nt)]
    --> ⊢ ∑ b ∈ range nm, ∑ i ∈ range nt, (if quo c i < nm then ∑ j ∈ range nt, if quo b j < nm then rest (quo c i) (quo b j) * drift i j else 0 else 0) * (mono c z.1 * mono b z.2) = ∑ i ∈ range nt, (if quo c i < nm then X (quo c i) i else 0) * mono c z.1
    rw [sum_comm]
    --> ⊢ ∑ y ∈ range nt, ∑ x ∈ range nm, (if quo c y < nm then ∑ j ∈ range nt, if quo x j < nm then rest (quo c y) (quo x j) * drift y j else 0 else 0) * (mono c z.1 * mono x z.2) = …
    refine sum_congr rfl fun i _ => ?_
    --> i : ℕ;  x✝ : i ∈ range nt
    --> ⊢ ∑ x ∈ range nm, (if quo c i < nm then ∑ j ∈ range nt, if quo x j < nm then rest (quo c i) (quo x j) * drift i j else 0 else 0) * (mono c z.1 * mono x z.2) = …
    split_ifs
    --> h✝ : quo c i < nm
    --> ⊢ ∑ x ∈ range nm, (∑ j ∈ range nt, …) * (mono c z.1 * mono x z.2) = X (quo c i) i * mono c z.1
    · simp only [X]; rw [sum_mul]; /-> ⊢ … = ∑ i_1 ∈ range nm, (∑ j ∈ range nt, if quo i_1 j < nm then rest (quo c i) (quo i_1 j) * drift i j else 0) * mono i_1 z.2 * mono c z.1 -/ exact sum_congr rfl fun _ _ => by ring
    --> h✝ : ¬quo c i < nm  ⊢ ∑ x ∈ range nm, 0 * (mono c z.1 * mono x z.2) = 0 * mono c z.1
    · simp
  --> ⊢ ∑ b ∈ range nm, ∑ j ∈ range nt, X b j * (mono b z.1 * mono j z.1) = pv rest z * pv ref z
  · rw [e1, pv, ev, sum_mul_sum]
    --> ⊢ … = ∑ i ∈ range nm, ∑ j ∈ range nt, (∑ b ∈ range nm, rest i b * (mono i z.1 * mono b z.2)) * ∑ j_1 ∈ range nt, drift j j_1 * (mono j z.1 * mono j_1 z.2)
    refine sum_congr rfl fun a ha => sum_congr rfl fun i hi => ?_
    --> a : ℕ;  ha : a ∈ range nm;  i : ℕ;  hi : i ∈ range nt
    --> ⊢ X a i * (mono a z.1 * mono i z.1) = (∑ b ∈ range nm, rest a b * (mono a z.1 * mono b z.2)) * ∑ j ∈ range nt, drift i j * (mono i z.1 * mono j z.2)
    rw [hX a (mem_range.1 ha) i (mem_range.1 hi), sum_mul_sum]
    --> ⊢ (∑ b ∈ range nm, ∑ j ∈ range nt, rest a b * drift i j * (mono b z.2 * mono j z.2)) * (mono a z.1 * mono i z.1) = ∑ i_1 ∈ range nm, ∑ j ∈ range nt, rest a i_1 * (mono a z.1 * mono i_1 z.2) * (drift i j * (mono i z.1 * mono j z.2))
    simp only [sum_mul]
    --> ⊢ ∑ x ∈ range nm, ∑ i_1 ∈ range nt, rest a x * drift i i_1 * (mono x z.2 * mono i_1 z.2) * (mono a z.1 * mono i z.1) = …
    exact sum_congr rfl fun _ _ => sum_congr rfl fun _ _ => by ring

/-- Each target polynomial is a sum of squares. -/
theorem squares {q : ℕ} (hq : q < nq) (τ : ℝ) (z : Z × Z) : 0 ≤ ∑ t ∈ range 3, τ ^ t * pv (target q t) z := by
  obtain ⟨f1, f2, f3, f4, -⟩ := h.2.2.2.2.2.2.2.2.2.2.2.2.2.2.2.2
  --> f1 : ∀ q < nq, ∀ i < order q, basis q i 0 < 2 ∧ basis q i 1 < nm ∧ basis q i 2 < nm
  --> f2 : ∀ q < nq, ∀ i < order q, ∀ j < order q, ns ≤ slot q i j ∨ may (slot q i j) i ≠ 0
  --> f3 : ∀ a < nm, ∀ b < nm, ∀ q < nq, ∀ t < 3, find q t a b < ns ∧ count (find q t a b) ≠ 0 ∨ target q t a b = 0
  --> f4 : ∀ q < nq, psd (order q) fun i j => if slot q i j < ns then gram q i j + share (slot q i j) else 0
  let I := range (order q) ×ˢ range (order q)
  let K := range 3 ×ˢ range nm ×ˢ range nm
  let key := fun p : ℕ × ℕ => (basis q p.1 0 + basis q p.2 0, mul (basis q p.1 1) (basis q p.2 1), mul (basis q p.1 2) (basis q p.2 2))
  let m := fun k : ℕ × ℕ × ℕ => τ ^ k.1 * (mono k.2.1 z.1 * mono k.2.2 z.2)
  let G := fun p : ℕ × ℕ => gram q p.1 p.2 + share (slot q p.1 p.2)
  refine (f4 q hq fun i => m (basis q i 0, basis q i 1, basis q i 2)).trans_eq ?_
  --> ⊢ ∑ i ∈ range (order q), ∑ j ∈ range (order q), m (basis q i 0, basis q i 1, basis q i 2) * (fun i j => if slot q i j < ns then gram q i j + share (slot q i j) else 0) i j * m (basis q j 0, basis q j 1, basis q j 2) = …
  trans ∑ p ∈ I with slot q p.1 p.2 < ns, G p * m (key p)
  --> ⊢ … = ∑ p ∈ I with slot q p.1 p.2 < ns, G p * m (key p)
  · rw [sum_filter, sum_product]
    --> ⊢ … = ∑ x ∈ range (order q), ∑ y ∈ range (order q), if slot q (x, y).1 (x, y).2 < ns then G (x, y) * m (key (x, y)) else 0
    refine sum_congr rfl fun i hi => sum_congr rfl fun j hj => ?_
    --> i : ℕ;  hi : i ∈ range (order q);  j : ℕ;  hj : j ∈ range (order q)
    --> ⊢ … = if slot q (i, j).1 (i, j).2 < ns then G (i, j) * m (key (i, j)) else 0
    obtain ⟨_, a1, a2⟩ := f1 q hq i (mem_range.1 hi)
    --> left✝ : basis q i 0 < 2;  a1 : basis q i 1 < nm;  a2 : basis q i 2 < nm
    obtain ⟨_, b1, b2⟩ := f1 q hq j (mem_range.1 hj)
    --> left✝ : basis q j 0 < 2;  b1 : basis q j 1 < nm;  b2 : basis q j 2 < nm
    dsimp only
    --> ⊢ (… * …) * … = if slot q i j < ns then G (i, j) * m (key (i, j)) else 0
    split_ifs with hs
    --> hs : slot q i j < ns  ⊢ … * (gram q i j + share (slot q i j)) * … = G (i, j) * m (key (i, j))
    · obtain ⟨c1, c2, -⟩ := slot_spec hs
      --> c1 : mul (basis q i 1) (basis q j 1) < nm;  c2 : mul (basis q i 2) (basis q j 2) < nm
      simp only [m, key, G, mono_mul h a1 b1 c1, mono_mul h a2 b2 c2]; /-> ⊢ τ ^ basis q i 0 * (mono (basis q i 1) z.1 * mono (basis q i 2) z.2) * (gram q i j + share (slot q i j)) * (τ ^ basis q j 0 * (mono (basis q j 1) z.1 * mono (basis q j 2) z.2)) = (gram q i j + share (slot q i j)) * (τ ^ (basis q i 0 + basis q j 0) * (mono (basis q i 1) z.1 * mono (basis q j 1) z.1 * (mono (basis q i 2) z.2 * mono (basis q j 2) z.2))) -/ ring
    --> hs : ¬slot q i j < ns
    --> ⊢ m (basis q i 0, basis q i 1, basis q i 2) * 0 * m (basis q j 0, basis q j 1, basis q j 2) = 0
    · simp
  --> ⊢ ∑ p ∈ I with slot q p.1 p.2 < ns, G p * m (key p) = ∑ t ∈ range 3, τ ^ t * pv (target q t) z
  trans ∑ k ∈ K, target q k.1 k.2.1 k.2.2 * m k
  swap
  --> ⊢ ∑ k ∈ K, target q k.1 k.2.1 k.2.2 * m k = ∑ t ∈ range 3, τ ^ t * pv (target q t) z
  · simp only [K, sum_product, pv, ev, mul_sum, m, mul_left_comm (τ ^ _)]
  --> ⊢ ∑ p ∈ I with slot q p.1 p.2 < ns, G p * m (key p) = ∑ k ∈ K, target q k.1 k.2.1 k.2.2 * m k
  rw [← sum_fiberwise_of_maps_to (t := K) (g := key)]
  swap
  --> ⊢ ∀ i ∈ {p ∈ I | slot q p.1 p.2 < ns}, key i ∈ K
  · rintro ⟨i, j⟩ hp
    --> i j : ℕ;  hp : (i, j) ∈ {p ∈ I | slot q p.1 p.2 < ns}  ⊢ key (i, j) ∈ K
    simp only [I, K, key, mem_filter, mem_product, mem_range] at hp ⊢
    --> hp : (i < order q ∧ j < order q) ∧ slot q i j < ns
    --> ⊢ basis q i 0 + basis q j 0 < 3 ∧ mul (basis q i 1) (basis q j 1) < nm ∧ mul (basis q i 2) (basis q j 2) < nm
    exact ⟨by have := (f1 q hq i hp.1.1).1; have := (f1 q hq j hp.1.2).1; omega, (slot_spec hp.2).1, (slot_spec hp.2).2.1⟩
  --> ⊢ ∑ j ∈ K, ∑ i ∈ {p ∈ I | slot q p.1 p.2 < ns} with key i = j, G i * m (key i) = …
  refine sum_congr rfl ?_
  --> ⊢ ∀ x ∈ K, ∑ i ∈ {p ∈ I | slot q p.1 p.2 < ns} with key i = x, G i * m (key i) = target q x.1 x.2.1 x.2.2 * m x
  rintro ⟨t, a, b⟩ hk
  --> t a b : ℕ;  hk : (t, a, b) ∈ K
  --> ⊢ ∑ i ∈ {p ∈ I | slot q p.1 p.2 < ns} with key i = (t, a, b), G i * m (key i) = target q (t, a, b).1 (t, a, b).2.1 (t, a, b).2.2 * m (t, a, b)
  simp only [K, mem_product, mem_range] at hk
  --> hk : t < 3 ∧ a < nm ∧ b < nm
  have iff : ∀ p : ℕ × ℕ, slot q p.1 p.2 < ns ∧ key p = (t, a, b) ↔ find q t a b < ns ∧ slot q p.1 p.2 = find q t a b := fun p => by
    --> p : ℕ × ℕ
    --> ⊢ slot q p.1 p.2 < ns ∧ key p = (t, a, b) ↔ find q t a b < ns ∧ slot q p.1 p.2 = find q t a b
    constructor
    --> ⊢ slot q p.1 p.2 < ns ∧ key p = (t, a, b) → find q t a b < ns ∧ slot q p.1 p.2 = find q t a b
    · rintro ⟨h1, h2⟩
      --> h1 : slot q p.1 p.2 < ns;  h2 : key p = (t, a, b)
      simp only [key, Prod.mk.injEq] at h2
      --> h2 : basis q p.1 0 + basis q p.2 0 = t ∧ mul (basis q p.1 1) (basis q p.2 1) = a ∧ mul (basis q p.1 2) (basis q p.2 2) = b
      obtain ⟨rfl, rfl, rfl⟩ := h2
      --> hk : basis q p.1 0 + basis q p.2 0 < 3 ∧ mul (basis q p.1 1) (basis q p.2 1) < nm ∧ mul (basis q p.1 2) (basis q p.2 2) < nm
      --> ⊢ find q (basis q p.1 0 + basis q p.2 0) (mul (basis q p.1 1) (basis q p.2 1)) (mul (basis q p.1 2) (basis q p.2 2)) < ns ∧ slot q p.1 p.2 = find q (basis q p.1 0 + basis q p.2 0) (mul (basis q p.1 1) (basis q p.2 1)) (mul (basis q p.1 2) (basis q p.2 2))
      exact ⟨(slot_spec h1).2.2 ▸ h1, (slot_spec h1).2.2⟩
    --> ⊢ find q t a b < ns ∧ slot q p.1 p.2 = find q t a b → slot q p.1 p.2 < ns ∧ key p = (t, a, b)
    · rintro ⟨h1, h2⟩
      --> h1 : find q t a b < ns;  h2 : slot q p.1 p.2 = find q t a b
      have h3 := h2.trans_lt h1
      --> h3 : slot q p.1 p.2 < ns
      have h4 := (slot_spec h3).2.2
      --> h4 : slot q p.1 p.2 = find q (basis q p.1 0 + basis q p.2 0) (mul (basis q p.1 1) (basis q p.2 1)) (mul (basis q p.1 2) (basis q p.2 2))
      have h5 := find_spec (h4.symm.trans_lt h3)
      have h6 := find_spec h1
      --> h6 : listed (find q t a b) 0 = q ∧ listed (find q t a b) 1 = t ∧ listed (find q t a b) 2 = a ∧ listed (find q t a b) 3 = b
      rw [← h4, h2] at h5
      --> h5 : listed (find q t a b) 0 = q ∧ listed (find q t a b) 1 = basis q p.1 0 + basis q p.2 0 ∧ listed (find q t a b) 2 = mul (basis q p.1 1) (basis q p.2 1) ∧ listed (find q t a b) 3 = mul (basis q p.1 2) (basis q p.2 2)
      exact ⟨h3, Prod.ext (h5.2.1.symm.trans h6.2.1) (Prod.ext (h5.2.2.1.symm.trans h6.2.2.1) (h5.2.2.2.symm.trans h6.2.2.2))⟩
  rw [sum_congr rfl fun p hp => by rw [(mem_filter.1 hp).2], ← sum_mul, filter_filter, filter_congr fun p _ => iff p]
  --> ⊢ (∑ i ∈ I with find q t a b < ns ∧ slot q i.1 i.2 = find q t a b, G i) * m (t, a, b) = …
  congr 1
  --> ⊢ ∑ i ∈ I with …, G i = …
  have f3 := f3 a hk.2.1 b hk.2.2 q hq t hk.1
  --> f3 : find q t a b < ns ∧ count (find q t a b) ≠ 0 ∨ target q t a b = 0
  by_cases hs : find q t a b < ns
  swap
  --> hs : ¬find q t a b < ns
  · simp [hs, f3.resolve_left fun e => hs e.1]
  --> hs : find q t a b < ns
  obtain ⟨l0, l1, l2, l3⟩ := find_spec hs
  --> l0 : listed (find q t a b) 0 = q;  l1 : listed (find q t a b) 1 = t;  l2 : listed (find q t a b) 2 = a
  --> l3 : listed (find q t a b) 3 = b
  generalize find q t a b = s at *
  --> s : ℕ;  iff : ∀ (p : ℕ × ℕ), slot q p.1 p.2 < ns ∧ key p = (t, a, b) ↔ s < ns ∧ slot q p.1 p.2 = s
  --> f3 : s < ns ∧ count s ≠ 0 ∨ target q t a b = 0;  hs : s < ns;  l0 : listed s 0 = q
  --> l1 : listed s 1 = t;  l2 : listed s 2 = a;  l3 : listed s 3 = b
  --> ⊢ ∑ i ∈ I with s < ns ∧ slot q i.1 i.2 = s, G i = target q (t, a, b).1 (t, a, b).2.1 (t, a, b).2.2
  have may0 : ∀ i ∈ range (order q), may s i = 0 → ∀ j ∈ range (order q), ¬slot q i j = s := fun i hi h0 j hj e => by
    --> i : ℕ;  hi : i ∈ range (order q);  h0 : may s i = 0;  j : ℕ;  hj : j ∈ range (order q)
    --> e : slot q i j = s  ⊢ False
    have := f2 q hq i (mem_range.1 hi) j (mem_range.1 hj)
    --> this : ns ≤ slot q i j ∨ may (slot q i j) i ≠ 0
    rw [e] at this; /-> this : ns ≤ s ∨ may s i ≠ 0 -/ omega
  have c : count s = ∑ p ∈ I with slot q p.1 p.2 = s, 1 := by
    rw [count, l0, sum_filter, sum_product]
    --> ⊢ (∑ i ∈ range (order q), if may s i = 0 then 0 else ∑ j ∈ range (order q), if slot q i j = s then 1 else 0) = ∑ x ∈ range (order q), ∑ y ∈ range (order q), if slot q (x, y).1 (x, y).2 = s then 1 else 0
    exact sum_congr rfl fun i hi => ite_eq_right_iff.2 fun h0 => (sum_eq_zero fun j hj => if_neg (may0 i hi h0 j hj)).symm
  have tt : total s = ∑ p ∈ I with slot q p.1 p.2 = s, gram q p.1 p.2 := by
    rw [total, l0, sum_filter, sum_product]
    --> ⊢ (∑ i ∈ range (order q), if may s i = 0 then 0 else ∑ j ∈ range (order q), if slot q i j = s then gram q i j else 0) = ∑ x ∈ range (order q), ∑ y ∈ range (order q), if slot q (x, y).1 (x, y).2 = s then gram q (x, y).1 (x, y).2 else 0
    exact sum_congr rfl fun i hi => ite_eq_right_iff.2 fun h0 => (sum_eq_zero fun j hj => if_neg (may0 i hi h0 j hj)).symm
  rw [← card_eq_sum_ones] at c
  --> c : count s = #({p ∈ I | slot q p.1 p.2 = s})
  simp only [hs, true_and, G] at f3 ⊢
  --> f3 : count s ≠ 0 ∨ target q t a b = 0
  --> ⊢ ∑ x ∈ I with slot q x.1 x.2 = s, (gram q x.1 x.2 + share (slot q x.1 x.2)) = target q t a b
  by_cases c0 : count s = 0
  --> c0 : count s = 0
  · rw [card_eq_zero.1 (c.symm.trans c0), sum_empty, f3.resolve_left (not_not.2 c0)]
  --> c0 : ¬count s = 0
  rw [sum_congr rfl fun p hp => by rw [(mem_filter.1 hp).2], sum_add_distrib, ← tt, sum_const, ← c, share, l0, l1, l2, l3, nsmul_eq_mul,
    mul_div_cancel₀ _ (Nat.cast_ne_zero.2 c0)]
  --> ⊢ total s + (target q t a b - total s) = target q t a b
  ring

theorem plain_nonneg {q : ℕ} (hq : q < 4 + 2 * nu) (h0 : q ≠ 0) (z : Z × Z) : 0 ≤ pv (fun a b => plain q a b) z := by
  simpa [sum_range_succ, pv, ev, target, h0] using squares h hq 0 z

theorem lower_bound (hg : coupling = repulsion) : Claim lower := by
  obtain ⟨par, eqv, -, -, -, even, u0, -, -, ⟨r0, dec⟩, -⟩ := h.2.2.2.2.2.2
  --> par : ∀ v < nv, parity v * parity v = 1
  --> eqv : ∀ v < nv, ∀ j < nt, flow v j = 0 ∨ sign j = parity v ∧ 0 < ∑ w ∈ range nv, ex j w
  --> even : ∀ p < nu + 2, ∀ a < nm, ∀ b < nm, poly (p + 1) a b * (sign a * sign b) = poly (p + 1) a b
  --> u0 : ∀ k < nu + 1, ∀ a < nm, ∀ b < nm, 0 < k ∧ b = 0 ∨ poly (k + 2) a b = 0;  r0 : 0 < rate
  --> dec : ∀ k < nu, 0 < decay k ∧ decay k < 1
  have t0 : 0 < tiny := by norm_num [tiny]
  have ff : ∀ z, fl (fl z) = z := fun z => funext fun v => by simp [fl, ← mul_assoc, par v v.2]
  have fA : ∀ z, field flow (fl z) = fl (field flow z) := fun z => funext fun v => by
    --> z : Z;  v : Fin nv  ⊢ field flow (fl z) v = fl (field flow z) v
    simp only [field, mono_fl]; simp only [fl, field, mul_sum]
    --> ⊢ ∑ x ∈ range nt, flow (↑v) x * (sign x * mono x z) = ∑ i ∈ range nt, parity ↑v * (flow (↑v) i * mono i z)
    refine sum_congr rfl fun j hj => ?_
    --> j : ℕ;  hj : j ∈ range nt  ⊢ flow (↑v) j * (sign j * mono j z) = parity ↑v * (flow (↑v) j * mono j z)
    rcases eqv v v.2 j (mem_range.1 hj) with e | ⟨e, _⟩ <;> rw [e] <;> ring
  have A0 : field flow 0 = 0 := funext fun v => sum_eq_zero fun j hj => by
    --> v : Fin nv;  j : ℕ;  hj : j ∈ range nt  ⊢ flow (↑v) j * mono j 0 = 0
    rcases eqv v v.2 j (mem_range.1 hj) with e | ⟨_, e⟩
    --> e : flow (↑v) j = 0
    · simp [e]
    --> left✝ : sign j = parity ↑v;  e : 0 < ∑ w ∈ range nv, ex j w
    obtain ⟨w, hw, e⟩ := exists_ne_zero_of_sum_ne_zero e.ne'
    --> w : ℕ;  hw : w ∈ range nv;  e : ex j w ≠ 0
    exact mul_eq_zero_of_right _ (prod_eq_zero (mem_univ ⟨w, mem_range.1 hw⟩) (zero_pow e))
  have ev : ∀ p < nu + 2, ∀ l r, pv (poly (p + 1)) (fl l, fl r) = pv (poly (p + 1)) (l, r) := fun p hp l r =>
    (val_fl _ (l, r)).symm.trans (val_congr (even p hp) _)
  have Der : ∀ {P : Z × Z → ℝ} {z d}, ContDiff ℝ 1 P → HasDerivAt (fun t : ℝ => P (z.1 + t • field flow z.1, z.2 + t • -field flow z.2)) d 0 →
      LB.Der (field flow) P z = d := fun {P z d} hP hd => ((hP.differentiable one_ne_zero z).hasFDerivAt.hasLineDerivAt _).unique hd
  let u := fun k z => pv (poly (k + 2)) (z, 0)
  have uv : ∀ k < nu + 1, ∀ l r, pv (poly (k + 2)) (l, r) = u k l := fun k hk l r => by
    --> k : ℕ;  hk : k < nu + 1;  l r : Z  ⊢ pv (poly (k + 2)) (l, r) = u k l
    simp only [u, pv, Numerics.ev]
    --> ⊢ ∑ x ∈ range nm, ∑ x_1 ∈ range nm, poly (k + 2) x x_1 * (mono x l * mono x_1 r) = ∑ x ∈ range nm, ∑ x_1 ∈ range nm, poly (k + 2) x x_1 * (mono x l * mono x_1 0)
    exact sum_congr rfl fun a ha => sum_congr rfl fun b hb => by
      --> a : ℕ;  ha : a ∈ range nm;  b : ℕ;  hb : b ∈ range nm
      --> ⊢ poly (k + 2) a b * (mono a l * mono b r) = poly (k + 2) a b * (mono a l * mono b 0)
      rcases u0 k hk a (mem_range.1 ha) b (mem_range.1 hb) with e | e <;> simp [e, mono_zero h]
  have uz : ∀ z, u 0 z = 0 := fun z => by
    --> z : Z  ⊢ u 0 z = 0
    simp only [u, pv, Numerics.ev]
    --> ⊢ ∑ x ∈ range nm, ∑ x_1 ∈ range nm, poly (0 + 2) x x_1 * (mono x z * mono x_1 0) = 0
    refine sum_eq_zero fun a ha => sum_eq_zero fun b hb => ?_
    --> a : ℕ;  ha : a ∈ range nm;  b : ℕ;  hb : b ∈ range nm  ⊢ poly (0 + 2) a b * (mono a z * mono b 0) = 0
    simp [(u0 0 (by omega) a (mem_range.1 ha) b (mem_range.1 hb)).resolve_left (by simp)]
  have uf : ∀ k < nu + 1, ∀ z, u k (fl z) = u k z := fun k hk z => (uv k hk _ _).symm.trans (ev (k + 1) (by omega) z 0)
  have du : ∀ k, Differentiable ℝ (u k) := fun k => ((val_smooth _).differentiable one_ne_zero).comp (by fun_prop)
  have uJ : ∀ k < nu, ∀ z, u (k + 1) (field jump z) ≤ (1 - decay k) * u (k + 1) z + u k z := fun k hk z => by
    --> k : ℕ;  hk : k < nu;  z : Z  ⊢ u (k + 1) (field jump z) ≤ (1 - decay k) * u (k + 1) z + u k z
    have := plain_nonneg h (q := 4 + 2 * k) (by omega) (by omega) (z, 0)
    --> this : 0 ≤ pv (fun a b => plain (4 + 2 * k) a b) (z, 0)
    simp only [plain, invariant, show 4 + 2 * k ≠ 1 by omega, show 4 + 2 * k ≠ 2 by omega, show 4 + 2 * k ≠ 3 by omega, show (4 + 2 * k - 4) / 2 = k by omega,
      show (4 + 2 * k) % 2 = 0 by omega, if_true, if_false, val_sub, val_mul, val_step h (p := k + 3) (by omega), LB.Jmp, uv k (by omega), uv (k + 1) (by omega)] at this
    --> this : 0 ≤ u k z - decay k * u (k + 1) z - (u (k + 1) (field jump z) - u (k + 1) z)
    linarith
  have uD : ∀ k < nu, ∀ z, fderiv ℝ (u (k + 1)) z (field flow z) ≤ rate * (u k z - decay k * u (k + 1) z) := fun k hk z => by
    --> k : ℕ;  hk : k < nu;  z : Z
    --> ⊢ (fderiv ℝ (u (k + 1)) z) (field flow z) ≤ rate * (u k z - decay k * u (k + 1) z)
    have := plain_nonneg h (q := 5 + 2 * k) (by omega) (by omega) (z, 0)
    --> this : 0 ≤ pv (fun a b => plain (5 + 2 * k) a b) (z, 0)
    have d := line_der h (p := k + 3) (by omega) (z, 0)
    --> d : HasDerivAt (fun t => pv (poly (k + 3)) ((z, 0).1 + t • field flow (z, 0).1, (z, 0).2 + t • -field flow (z, 0).2)) (pv (der (k + 3)) (z, 0)) 0
    simp only [plain, invariant, show 5 + 2 * k ≠ 1 by omega, show 5 + 2 * k ≠ 2 by omega, show 5 + 2 * k ≠ 3 by omega, show (5 + 2 * k - 4) / 2 = k by omega,
      show (5 + 2 * k) % 2 ≠ 0 by omega, if_false, val_sub, val_mul, uv k (by omega), uv (k + 1) (by omega)] at this d
    --> this : 0 ≤ rate * (u k z - decay k * u (k + 1) z) - pv (der (k + 3)) (z, 0)
    --> d : HasDerivAt (fun t => u (k + 1) (z + t • field flow z)) (pv (der (k + 3)) (z, 0)) 0
    rw [((du (k + 1) z).hasFDerivAt.hasLineDerivAt _).unique d]; /-> ⊢ pv (der (k + 3)) (z, 0) ≤ rate * (u k z - decay k * u (k + 1) z) -/ linarith
  have prev : ∀ k z, (∀ j < k, u (j + 1) z ≤ 0) → u k z ≤ 0 := fun k z hz => by
    --> k : ℕ;  z : Z;  hz : ∀ j < k, u (j + 1) z ≤ 0  ⊢ u k z ≤ 0
    cases k with
    --> hz : ∀ j < 0, u (j + 1) z ≤ 0  ⊢ u 0 z ≤ 0
    | zero => exact (uz z).le
    --> hz : ∀ j < k + 1, u (j + 1) z ≤ 0  ⊢ u (k + 1) z ≤ 0
    | succ k => exact hz k k.lt_succ_self
  have strict : ∀ k < nu, ∀ z, (∀ j < k, u (j + 1) z ≤ 0) → 0 < u (k + 1) z → fderiv ℝ (u (k + 1)) z (field flow z) < 0 := fun k hk z h1 h2 =>
    (uD k hk z).trans_lt (mul_neg_of_pos_of_neg r0 (by linarith [prev k z h1, mul_pos (dec k hk).1 h2]))
  let Ω := {z | ∀ k < nu, u (k + 1) z ≤ 0}
  have Ωf : ∀ z ∈ Ω, fl z ∈ Ω := fun z hz k hk => (uf _ (by omega) z).trans_le (hz k hk)
  have ΩJ : ∀ z ∈ Ω, field jump z ∈ Ω := fun z hz k hk => (uJ k hk z).trans
    (add_nonpos (mul_nonpos_of_nonneg_of_nonpos (by linarith [(dec k hk).2]) (hz k hk)) (prev k z fun j hj => hz j (hj.trans hk)))
  have main : ∀ l ∈ Ω, ∀ r ∈ Ω, ∀ τ : ℝ, 0 ≤ (1 / 2 - tiny * ∑ v, l v ^ 2) * τ ^ 2 + (pv ref (l, r) - pv (poly 0) (l, r)) * τ +
      ((pv ref (l, r) / 2 - pv (poly 0) (l, r)) * pv ref (l, r) - pv (der 0) (l, r) / 2 + pv (step 1) (l, r) - (lower + tiny)) := fun l hl r hr τ => by
    --> l : Z;  hl : l ∈ Ω;  r : Z;  hr : r ∈ Ω;  τ : ℝ
    --> ⊢ 0 ≤ (1 / 2 - tiny * ∑ v, l v ^ 2) * τ ^ 2 + (pv ref (l, r) - pv (poly 0) (l, r)) * τ + ((pv ref (l, r) / 2 - pv (poly 0) (l, r)) * pv ref (l, r) - pv (der 0) (l, r) / 2 + pv (step 1) (l, r) - (lower + tiny))
    have := squares h (q := 0) (by unfold nq; omega) τ (l, r)
    --> this : 0 ≤ ∑ t ∈ range 3, τ ^ t * pv (target 0 t) (l, r)
    have e : pv rest (l, r) = 0.5 * pv ref (l, r) - pv (poly 0) (l, r) := by unfold rest; /-> ⊢ pv (fun a b => 0.5 * ref a b - poly 0 a b) (l, r) = 0.5 * pv ref (l, r) - pv (poly 0) (l, r) -/ rw [val_sub, val_mul]
    unfold target at this
    --> this : 0 ≤ ∑ t ∈ range 3, τ ^ t * pv (fun a b => if 0 = 0 then atom t a b else if t = 0 then plain 0 a b else 0) (l, r)
    simp only [sum_range_succ, sum_range_zero, atom, if_true, if_false, one_ne_zero, OfNat.ofNat_ne_zero, OfNat.ofNat_ne_one, val_add, val_sub, val_mul,
      val_cross h, val_one h, val_square h, e] at this
    --> this : 0 ≤ 0 + τ ^ 0 * ((0.5 * pv ref (l, r) - pv (poly 0) (l, r)) * pv ref (l, r) - 0.5 * pv (der 0) (l, r) + pv (step 1) (l, r) - (lower + tiny) * 1) + τ ^ 1 * (pv ref (l, r) - pv (poly 0) (l, r)) + τ ^ 2 * (0.5 * (1 + pv (poly (nu + 2)) (l, r) + pv (fun a b => poly (nu + 2) b a) (l, r)) - tiny * ∑ x, l x ^ 2)
    rw [val_swap (poly (nu + 2)), uv nu (by omega), uv nu (by omega)] at this
    --> this : 0 ≤ … + τ ^ 2 * (0.5 * (1 + u nu l + u nu (l, r).2) - tiny * ∑ x, l x ^ 2)
    have h2 := mul_nonpos_of_nonneg_of_nonpos (sq_nonneg τ) (add_nonpos (prev nu l hl) (prev nu r hr))
    --> h2 : τ ^ 2 * (u nu l + u nu r) ≤ 0
    norm_num at this; /-> this : 0 ≤ (1 / 2 * pv ref (l, r) - pv (poly 0) (l, r)) * pv ref (l, r) - 1 / 2 * pv (der 0) (l, r) + pv (step 1) (l, r) - (lower + tiny) + τ * … + τ ^ 2 * (1 / 2 * (1 + u nu l + u nu r) - tiny * ∑ x, l x ^ 2) -/ linarith
  have h1 : ∀ l ∈ Ω, ∀ r ∈ Ω, lower + tiny + (pv (der 0) (l, r) + pv (poly 0) (l, r) ^ 2) / 2 ≤ LB.Jmp (field jump) (pv (poly 1)) (l, r) := fun l hl r hr => by
    --> l : Z;  hl : l ∈ Ω;  r : Z;  hr : r ∈ Ω
    --> ⊢ lower + tiny + (pv (der 0) (l, r) + pv (poly 0) (l, r) ^ 2) / 2 ≤ LB.Jmp (field jump) (pv (poly 1)) (l, r)
    have := main l hl r hr (pv (poly 0) (l, r) - pv ref (l, r))
    --> this : 0 ≤ (1 / 2 - tiny * ∑ v, l v ^ 2) * (pv (poly 0) (l, r) - pv ref (l, r)) ^ 2 + (pv ref (l, r) - pv (poly 0) (l, r)) * (pv (poly 0) (l, r) - pv ref (l, r)) + ((pv ref (l, r) / 2 - pv (poly 0) (l, r)) * pv ref (l, r) - pv (der 0) (l, r) / 2 + pv (step 1) (l, r) - (lower + tiny))
    have h2 : 0 ≤ (tiny * ∑ v, l v ^ 2) * (pv (poly 0) (l, r) - pv ref (l, r)) ^ 2 := by positivity
    rw [← val_step h (by omega)]; /-> ⊢ lower + tiny + (pv (der 0) (l, r) + pv (poly 0) (l, r) ^ 2) / 2 ≤ pv (step 1) (l, r) -/ linarith
  have like : ∀ z, LB.Jmp (field jump) (pv (poly 0)) z ≤ repulsion := fun z => by
    --> z : Z × Z  ⊢ LB.Jmp (field jump) (pv (poly 0)) z ≤ repulsion
    simpa [plain, val_sub, val_mul, val_one h, val_step h, hg] using plain_nonneg h (q := 1) (by omega) (by omega) z
  have unlike := fun z => plain_nonneg h (q := 2) (by omega) (by omega) z
  --> unlike : ∀ (z : Z × Z), 0 ≤ pv (fun a b => plain 2 a b) z
  simp only [plain, OfNat.ofNat_ne_one, if_true, if_false, val_sub, val_mul, val_fl, val_one h, val_other h (p := 0) (by omega), LB.Jmp, ff] at unlike
  --> unlike : ∀ (z : Z × Z), 0 ≤ -2 * 1 - (pv (poly 0) (fl (field jump (fl z.1)), z.2) - pv (poly 0) (z.1, fl (field jump (fl z.2)))) - (pv (poly 0) (fl (field jump z.1), fl z.2) - pv (poly 0) (fl z.1, fl (field jump z.2)))
  have cF : ContDiff ℝ 1 fun z : Z × Z => pv (poly 0) (fl z.1, fl z.2) := (val_smooth _).comp ((fl_smooth.comp contDiff_fst).prodMk (fl_smooth.comp contDiff_snd))
  refine LB.Local.claim (Z := Z) (e := lower + tiny)
    { f := field flow, J := fun s => cond s (field jump) fun z => fl (field jump (fl z)), Ω := Ω, W := pv (poly 1), r := √(1 / tiny)
      F := fun s => cond s (pv (poly 0)) fun z => pv (poly 0) (fl z.1, fl z.2)
      cf := field_smooth _, f0 := A0, cW := val_smooth _, cF := Bool.forall_bool.2 ⟨cF, val_smooth _⟩
      cJ := Bool.forall_bool.2 ⟨(fl_smooth.comp ((field_smooth _).comp fl_smooth)).continuous, (field_smooth _).continuous⟩
      mJ := Bool.forall_bool.2 ⟨fun z hz => Ωf _ (ΩJ _ (Ωf _ hz)), ΩJ⟩
      m0 := ?_, hr := ?_, h0 := ?_, h1 := ?_, h2 := ?_ } nu (fun k => u (k + 1)) (fun _ => Iff.rfl) (fun _ => du _)
    (fun k hk z a b => (strict k hk z a b).le) (by linarith)
  --> ⊢ 0 ∈ Ω
  · intro k
    --> k : ℕ  ⊢ k < nu → u (k + 1) 0 ≤ 0
    induction k using Nat.strong_induction_on with
    --> ih : ∀ m < k, m < nu → u (m + 1) 0 ≤ 0
    | _ k ih => exact fun hk => not_lt.1 fun hp => by simpa [A0] using strict k hk 0 (fun j hj => ih j hj (hj.trans hk)) hp
  --> ⊢ ∀ z ∈ Ω, ‖z‖ ≤ √(1 / tiny)
  · intro z hz
    --> z : Z;  hz : z ∈ Ω
    have quad : ∀ a b c : ℝ, (∀ τ : ℝ, 0 ≤ (1 / 2 - a) * τ ^ 2 + b * τ + c) → a ≤ 1 := fun a b c hq => by
      --> a b c : ℝ;  hq : ∀ (τ : ℝ), 0 ≤ (1 / 2 - a) * τ ^ 2 + b * τ + c  ⊢ a ≤ 1
      have h0 : 0 ≤ c := by simpa using hq 0
      by_contra! ha
      --> ha : 1 < a  ⊢ False
      nlinarith [hq (c + 1), hq (-(c + 1)), mul_nonneg (sub_nonneg.2 ha.le) (sq_nonneg (c + 1)), sq_nonneg c]
    refine (pi_norm_le_iff_of_nonneg (Real.sqrt_nonneg _)).2 fun v => Real.abs_le_sqrt ?_
    --> v : Fin nv  ⊢ z v ^ 2 ≤ 1 / tiny
    exact (single_le_sum (f := fun v => z v ^ 2) (fun _ _ => sq_nonneg _) (mem_univ v)).trans ((le_div_iff₀' t0).2 (quad _ _ _ (main z hz z hz)))
  --> ⊢ ∀ z ∈ Ω ×ˢ Ω, 0 ≤ LB.Der (field flow) (pv (poly 1)) z
  · intro z _
    --> z : Z × Z;  a✝ : z ∈ Ω ×ˢ Ω
    rw [Der (val_smooth _) (line_der h (by omega) z)]
    --> ⊢ 0 ≤ pv (der 1) z
    simpa [plain] using plain_nonneg h (q := 3) (by omega) (by omega) z
  --> ⊢ ∀ (σ : Bool), ∀ z ∈ Ω ×ˢ Ω, lower + tiny + (LB.Der (field flow) (bif σ then pv (poly 0) else fun z => pv (poly 0) (fl z.1, fl z.2)) z + (bif σ then pv (poly 0) else fun z => pv (poly 0) (fl z.1, fl z.2)) z ^ 2) / 2 ≤ LB.Jmp (bif σ then field jump else fun z => fl (field jump (fl z))) (pv (poly 1)) z
  · rintro (_ | _) ⟨l, r⟩ ⟨hl, hr⟩
    --> l r : Z;  hl : (l, r).1 ∈ Ω;  hr : (l, r).2 ∈ Ω
    --> ⊢ lower + tiny + (LB.Der (field flow) (bif false then pv (poly 0) else …) (l, r) + (bif false then pv (poly 0) else …) (l, r) ^ 2) / 2 ≤ LB.Jmp (bif false then field jump else fun z => fl (field jump (fl z))) (pv (poly 1)) (l, r)
    · have lin : ∀ (x y : Z) (t : ℝ), fl (x + t • y) = fl x + t • fl y := fun x y t => funext fun v => by simp [fl]; /-> x y : Z;  t : ℝ;  v : Fin nv  ⊢ parity ↑v * (x v + t * y v) = parity ↑v * x v + t * (parity ↑v * y v) -/ ring
      have neg : ∀ x : Z, fl (-x) = -fl x := fun x => funext fun v => by simp [fl]
      simp only [cond_false]
      --> ⊢ lower + tiny + (LB.Der (field flow) (fun z => pv (poly 0) (fl z.1, fl z.2)) (l, r) + pv (poly 0) (fl l, fl r) ^ 2) / 2 ≤ LB.Jmp (fun z => fl (field jump (fl z))) (pv (poly 1)) (l, r)
      rw [Der (z := (l, r)) (d := pv (der 0) (fl l, fl r)) cF (by simpa only [lin, neg, fA] using line_der h (p := 0) (by omega) (fl l, fl r))]
      --> ⊢ lower + tiny + (pv (der 0) (fl l, fl r) + pv (poly 0) (fl l, fl r) ^ 2) / 2 ≤ …
      refine (h1 _ (Ωf l hl) _ (Ωf r hr)).trans_eq ?_
      --> ⊢ LB.Jmp (field jump) (pv (poly 1)) (fl l, fl r) = LB.Jmp (fun z => fl (field jump (fl z))) (pv (poly 1)) (l, r)
      simp only [LB.Jmp]
      --> ⊢ pv (poly 1) (field jump (fl l), fl r) - pv (poly 1) (fl l, field jump (fl r)) = pv (poly 1) (fl (field jump (fl l)), r) - pv (poly 1) (l, fl (field jump (fl r)))
      rw [← ev 0 (by omega) (field jump _), ← ev 0 (by omega) (fl l), ff, ff]
    --> l r : Z;  hl : (l, r).1 ∈ Ω;  hr : (l, r).2 ∈ Ω
    --> ⊢ lower + tiny + (LB.Der (field flow) (bif true then pv (poly 0) else …) (l, r) + (bif true then pv (poly 0) else …) (l, r) ^ 2) / 2 ≤ LB.Jmp (bif true then field jump else fun z => fl (field jump (fl z))) (pv (poly 1)) (l, r)
    · simp only [cond_true]
      --> ⊢ lower + tiny + (LB.Der (field flow) (pv (poly 0)) (l, r) + pv (poly 0) (l, r) ^ 2) / 2 ≤ LB.Jmp (field jump) (pv (poly 1)) (l, r)
      rw [Der (val_smooth _) (line_der h (by omega) _)]; /-> ⊢ lower + tiny + (pv (der 0) (l, r) + pv (poly 0) (l, r) ^ 2) / 2 ≤ LB.Jmp (field jump) (pv (poly 1)) (l, r) -/ exact h1 l hl r hr
  --> ⊢ ∀ (σ τ : Bool), ∀ z ∈ Ω ×ˢ Ω, (LB.Jmp (bif τ then field jump else fun z => fl (field jump (fl z))) (bif σ then pv (poly 0) else fun z => pv (poly 0) (fl z.1, fl z.2)) z + LB.Jmp (bif σ then field jump else fun z => fl (field jump (fl z))) (bif τ then pv (poly 0) else fun z => pv (poly 0) (fl z.1, fl z.2)) z) / 2 ≤ if σ = τ then repulsion else -1
  · rintro (_ | _) (_ | _) z _
    --> z : Z × Z;  a✝ : z ∈ Ω ×ˢ Ω
    --> ⊢ (LB.Jmp (bif false then field jump else fun z => fl (field jump (fl z))) (bif false then pv (poly 0) else …) z + LB.Jmp (bif false then field jump else fun z => fl (field jump (fl z))) (bif false then pv (poly 0) else …) z) / 2 ≤ if false = false then repulsion else -1
    · simpa [LB.Jmp, ff] using like (fl z.1, fl z.2)
    --> z : Z × Z;  a✝ : z ∈ Ω ×ˢ Ω
    --> ⊢ (LB.Jmp (bif true then field jump else fun z => fl (field jump (fl z))) (bif false then pv (poly 0) else …) z + LB.Jmp (bif false then field jump else fun z => fl (field jump (fl z))) (bif true then pv (poly 0) else …) z) / 2 ≤ if false = true then repulsion else -1
    · simp [LB.Jmp]; /-> ⊢ (pv (poly 0) (fl (field jump z.1), fl z.2) - pv (poly 0) (fl z.1, fl (field jump z.2)) + (pv (poly 0) (fl (field jump (fl z.1)), z.2) - pv (poly 0) (z.1, fl (field jump (fl z.2))))) / 2 ≤ -1 -/ linarith [unlike z]
    --> z : Z × Z;  a✝ : z ∈ Ω ×ˢ Ω
    --> ⊢ (LB.Jmp (bif false then field jump else fun z => fl (field jump (fl z))) (bif true then pv (poly 0) else …) z + LB.Jmp (bif true then field jump else fun z => fl (field jump (fl z))) (bif false then pv (poly 0) else …) z) / 2 ≤ if true = false then repulsion else -1
    · simp [LB.Jmp]; /-> ⊢ (pv (poly 0) (fl (field jump (fl z.1)), z.2) - pv (poly 0) (z.1, fl (field jump (fl z.2))) + (pv (poly 0) (fl (field jump z.1), fl z.2) - pv (poly 0) (fl z.1, fl (field jump z.2)))) / 2 ≤ -1 -/ linarith [unlike z]
    --> z : Z × Z;  a✝ : z ∈ Ω ×ˢ Ω
    --> ⊢ (LB.Jmp (bif true then field jump else fun z => fl (field jump (fl z))) (bif true then pv (poly 0) else …) z + LB.Jmp (bif true then field jump else fun z => fl (field jump (fl z))) (bif true then pv (poly 0) else …) z) / 2 ≤ if true = true then repulsion else -1
    · simpa using like z

omit h

section Upper
open scoped Matrix.Norms.Frobenius
abbrev Mat := Matrix (Fin bond) (Fin bond) ℝ
def mat (f : ℕ → ℕ → ℝ) : Mat := Matrix.of fun i j => f i j

theorem trace_sq (a : Mat) : (star a * a).trace = ∑ i, ∑ j, a i j ^ 2 := by
  rw [sum_comm]; /-> ⊢ (star a * a).trace = ∑ y, ∑ x, a x y ^ 2 -/ simp [Matrix.trace, Matrix.mul_apply, pow_two]

def matTrace : UB.Trace Mat where
  tr := ⟨Matrix.traceLinearMap _ ℝ ℝ, continuous_id.matrix_trace⟩
  cyc := Matrix.trace_mul_comm
  norm a := (trace_sq a).trans (by
    --> ⊢ ∑ i, ∑ j, a i j ^ 2 = ‖a‖ ^ 2
    rw [Matrix.frobenius_norm_def, ← Real.sqrt_eq_rpow, Real.sq_sqrt (by positivity)]; /-> ⊢ ∑ i, ∑ j, a i j ^ 2 = ∑ i, ∑ j, ‖a i j‖ ^ 2 -/ simp)
  coords := ⟨Fin bond × Fin bond, univ, fun p => ⟨Matrix.entryLinearMap ℝ ℝ p.1 p.2, continuous_id.matrix_elem p.1 p.2⟩, fun a =>
    (trace_sq a).trans (Fintype.sum_prod_type' _).symm⟩

theorem upper_bound (h : Facts) (hg : coupling = repulsion) : ¬Claim upper := by
  obtain ⟨com, ⟨pos, tri⟩, ps, -⟩ := h.2.2.2.2.2.2.2.2.2.2.2.2.2.2.2.2.2.2.2.2
  --> com : ∀ i < bond, ∀ j < bond, ∑ k ∈ range bond, raw 0 i k * raw 1 k j = ∑ k ∈ range bond, raw 1 i k * raw 0 k j
  --> pos : 0 < bond;  tri : ∀ i < bond, gauge i i ≠ 0 ∧ ∀ j < bond, j ≤ i ∨ gauge i j = 0
  --> ps : psd bond fun i j => -excess i j - if i = j then tiny else 0
  have : Nonempty (Fin bond) := ⟨⟨0, pos⟩⟩
  have inv : mat gauge * mat inverse = 1 := by
    ext i j
    --> i j : Fin bond  ⊢ (mat gauge * mat inverse) i j = 1 i j
    simp only [Matrix.mul_apply, mat, Matrix.of_apply, Matrix.one_apply, ← Fin.val_inj]
    --> ⊢ ∑ j_1, gauge ↑i ↑j_1 * inverse ↑j_1 ↑j = if ↑i = ↑j then 1 else 0
    rw [← sum_range fun k => gauge i k * inverse k j, ← shrink (n := i + 1) i.2 _ fun k hk hn => by simp [((tri i i.2).2 k hk).resolve_left (by omega)],
      sum_range_succ, inverse.eq_1 i j, mul_div_cancel₀ _ (tri i i.2).1]
    --> ⊢ ∑ x ∈ range ↑i, gauge (↑i) x * inverse x ↑j + ((if ↑i = ↑j then 1 else 0) - ∑ k ∈ range ↑i, gauge (↑i) k * inverse k ↑j) = if ↑i = ↑j then 1 else 0
    ring
  have hR : ∀ s, mat (R s) = mat gauge * mat (raw s) * mat inverse := fun s => by ext i j; /-> s : ℕ;  i j : Fin bond  ⊢ mat (R s) i j = (mat gauge * mat (raw s) * mat inverse) i j -/ simp [Matrix.mul_apply, mat, R, half, sum_range]
  have c0 : Commute (mat (raw 0)) (mat (raw 1)) := Matrix.ext fun i j => by simpa [Matrix.mul_apply, mat, sum_range] using com i i.2 j j.2
  have c1 : Commute (mat (R 0)) (mat (R 1)) := by
    have u : ∀ A, mat inverse * (mat gauge * A) = A := fun A => by rw [← mul_assoc, mul_eq_one_comm.1 inv, one_mul]
    simp only [Commute, SemiconjBy, hR, mul_assoc, u, c0.left_comm]
  let r := fun s : Bool => mat (R (cond s 1 0))
  have den : UB.density upper (mat Q) (mat potential) r (1, 0) = mat excess := by
    have e1 : ∀ s, mat (R s) * mat Q - mat Q * mat (R s) = mat (slope s) := fun s => by ext i j; /-> s : ℕ;  i j : Fin bond  ⊢ (mat (R s) * mat Q - mat Q * mat (R s)) i j = mat (slope s) i j -/ simp [Matrix.mul_apply, mat, slope, sum_range]
    have e2 : ∀ s t, mat (R s) * mat (R t) = mat (pair s t) := fun s t => by ext i j; /-> s t : ℕ;  i j : Fin bond  ⊢ (mat (R s) * mat (R t)) i j = mat (pair s t) i j -/ simp [Matrix.mul_apply, mat, pair, sum_range]
    have e3 : ∀ s, star (mat (R s)) * mat potential = mat (moved s) := fun s => by ext i j; /-> s : ℕ;  i j : Fin bond  ⊢ (star (mat (R s)) * mat potential) i j = mat (moved s) i j -/ simp [Matrix.mul_apply, mat, moved, sum_range]
    simp only [UB.density, r, e1, e2, e3, one_pow, one_smul, zero_smul, zero_add, Fintype.sum_bool, cond_true, cond_false]
    ext i j
    --> i j : Fin bond  ⊢ (long)
    simp [Matrix.mul_apply, mat, excess, touching, number, sum_range, UB.cpl, hg]
    ring
  refine matTrace.not_claim (ε := tiny) (by norm_num [tiny]) (mat Q) (mat potential) r ?_ ?_ fun P => ?_
  --> ⊢ ∀ (s s' : Bool), Commute (r s) (r s')
  · rintro (_ | _) (_ | _)
    --> ⊢ Commute (r false) (r false)
    exacts [.refl _, c1, c1.symm, .refl _]
  --> ⊢ star (mat Q) + mat Q + ∑ s, star (r s) * r s = 0
  · have e1 : ∀ s, star (mat (R s)) * mat (R s) = mat (number s) := fun s => by ext i j; /-> s : ℕ;  i j : Fin bond  ⊢ (star (mat (R s)) * mat (R s)) i j = mat (number s) i j -/ simp [Matrix.mul_apply, mat, number, sum_range]
    simp only [r, e1]
    --> ⊢ star (mat Q) + mat Q + ∑ x, mat (number (bif x then 1 else 0)) = 0
    ext i j
    --> i j : Fin bond  ⊢ (star (mat Q) + mat Q + ∑ x, mat (number (bif x then 1 else 0))) i j = 0 i j
    have e2 : ∀ s, number s j i = number s i j := fun s => by simp only [number, mul_comm]
    simp [mat, Q, e2]; /-> ⊢ skew ↑j ↑i - skew ↑i ↑j - (number 0 ↑i ↑j + number 1 ↑i ↑j) / 2 + (skew ↑i ↑j - skew ↑j ↑i - (number 0 ↑i ↑j + number 1 ↑i ↑j) / 2) + (number 1 ↑i ↑j + number 0 ↑i ↑j) = 0 -/ ring
  --> P : Mat
  --> ⊢ matTrace.tr (star P * UB.density upper (mat Q) (mat potential) r (1, 0) * P) ≤ -tiny * ‖P‖ ^ 2
  · rw [den, ← matTrace.norm]
    --> ⊢ matTrace.tr (star P * mat excess * P) ≤ -tiny * matTrace.tr (star P * P)
    change (star P * mat excess * P).trace ≤ -tiny * (star P * P).trace
    simp only [Matrix.trace, mul_sum]
    --> ⊢ ∑ i, (star P * mat excess * P).diag i ≤ ∑ i, -tiny * (star P * P).diag i
    refine sum_le_sum fun k _ => ?_
    --> k : Fin bond;  x✝ : k ∈ univ  ⊢ (star P * mat excess * P).diag k ≤ -tiny * (star P * P).diag k
    have := ps fun i => if hi : i < bond then P ⟨i, hi⟩ k else 0
    --> this : 0 ≤ ∑ i ∈ range bond, ∑ j ∈ range bond, (if hi : i < bond then P ⟨i, hi⟩ k else 0) * (fun i j => -excess i j - if i = j then tiny else 0) i j * if hi : j < bond then P ⟨j, hi⟩ k else 0
    simp only [sum_range] at this
    --> this : 0 ≤ ∑ i, ∑ i_1, (if hi : ↑i < bond then P ⟨↑i, hi⟩ k else 0) * (-excess ↑i ↑i_1 - if ↑i = ↑i_1 then tiny else 0) * if hi : ↑i_1 < bond then P ⟨↑i_1, hi⟩ k else 0
    simp only [Fin.is_lt, dite_true, Fin.eta, Fin.val_inj, mul_sub, sub_mul, sum_sub_distrib, mul_ite, ite_mul, mul_zero, zero_mul, sum_ite_eq,
      mem_univ, if_true, mul_neg, neg_mul, sum_neg_distrib, mul_comm _ tiny, mul_assoc] at this
    --> this : 0 ≤ -∑ x, ∑ x_1, P x k * (excess ↑x ↑x_1 * P x_1 k) - ∑ x, tiny * (P x k * P x k)
    rw [mul_assoc]
    --> ⊢ (star P * (mat excess * P)).diag k ≤ -tiny * (star P * P).diag k
    simp only [Matrix.diag, Matrix.mul_apply, Matrix.star_apply, star_trivial, mat, Matrix.of_apply, mul_sum, neg_mul, sum_neg_distrib]
    --> ⊢ ∑ j, ∑ i, P j k * (excess ↑j ↑i * P i k) ≤ -∑ x, tiny * (P x k * P x k)
    linarith
end Upper
end Numerics
end

theorem main : Facts → Claim (-0.2610355) ∧ ¬Claim (-0.2544271) := fun h =>
  have hg : Numerics.coupling = repulsion := by norm_num [Numerics.coupling, repulsion]
  ⟨Numerics.lower_bound h hg, Numerics.upper_bound h hg⟩
```
